# AlC with bosons: bounds proved in Lean

## Problem

I want rigorous lower and upper bounds on the lowest energy, in hartree, that the following system would have if its 19 electrons were spinless bosons of the same mass and charge: AlC with its nuclei 3.747 bohr apart. The lowest energy is the infimum of the spectrum, whether or not the particles stay together. The nuclei are fixed. The Hamiltonian is the nonrelativistic Coulomb one for point charges, with no other interaction. Energies include the repulsion of the fixed nuclei. The Lean file below gives their positions in bohr, and the masses in electron masses.

## Result

The exact value is between -771.4793 and -620.4099. The bounds differ by 20% of the size of the lower one.

## The claim in Lean 4

```lean
import Mathlib

open MeasureTheory

abbrev Space := EuclideanSpace ℝ (Fin 3)

/-- `N` quantum particles: their masses, their potential energy, and a condition on their wave function. -/
structure Particles (N : ℕ) where
  mass : Fin N → ℝ
  potential : (Fin N → Space) → ℝ
  Allowed : ((Fin N → Space) → ℝ) → Prop

def Particles.IsState {N : ℕ} (S : Particles N) (ψ : (Fin N → Space) → ℝ) : Prop :=
  ContDiff ℝ (⊤ : ℕ∞) ψ ∧ HasCompactSupport ψ ∧ S.Allowed ψ ∧ ∫ x, ψ x ^ 2 = 1

noncomputable def kinetic {N : ℕ} (mass : Fin N → ℝ) (ψ : (Fin N → Space) → ℝ)
    (x : Fin N → Space) : ℝ :=
  ∑ i, ∑ k, fderiv ℝ ψ x (Pi.single i (EuclideanSpace.single k 1)) ^ 2 / (2 * mass i)

noncomputable def Particles.energy {N : ℕ} (S : Particles N) (ψ : (Fin N → Space) → ℝ) : ℝ :=
  ∫ x, (kinetic S.mass ψ x + S.potential x * ψ x ^ 2)

noncomputable def Particles.groundEnergy {N : ℕ} (S : Particles N) : ℝ :=
  sInf (S.energy '' {ψ | S.IsState ψ})

/-- The Pauli principle for electrons, of which the first `up` have spin up and the rest spin down. -/
def Pauli {N : ℕ} (up : ℕ) (ψ : (Fin N → Space) → ℝ) : Prop :=
  ∀ i j : Fin N, i ≠ j → (i.val < up ↔ j.val < up) → ∀ x, ψ (x ∘ Equiv.swap i j) = -ψ x

/-- The Coulomb energy of electrons at `x`, among nuclei given as (charge, position). -/
noncomputable def coulomb {N : ℕ} (nuclei : List (ℝ × Space)) (x : Fin N → Space) : ℝ :=
  ∑ i, ((∑ j ∈ Finset.Iio i, 1 / ‖x i - x j‖) - (nuclei.map fun n => n.1 / ‖x i - n.2‖).sum)

/-- The Coulomb repulsion of the nuclei, with each pair counted once. -/
noncomputable def nuclearRepulsion : List (ℝ × Space) → ℝ
  | [] => 0
  | n :: rest => (rest.map fun m => n.1 * m.1 / ‖n.2 - m.2‖).sum + nuclearRepulsion rest

/-- `N` electrons, `up` of them with spin up, among fixed nuclei. -/
noncomputable def molecule (N up : ℕ) (nuclei : List (ℝ × Space)) : Particles N where
  mass _ := 1
  potential x := coulomb nuclei x + nuclearRepulsion nuclei
  Allowed := Pauli up

/-- The same particles, with a further condition on their wave function. -/
def Particles.restrict {N : ℕ} (S : Particles N) (P : ((Fin N → Space) → ℝ) → Prop) : Particles N :=
  { S with Allowed := fun ψ => S.Allowed ψ ∧ P ψ }

/-- The same particles, with `V` added to their potential energy. -/
def Particles.perturb {N : ℕ} (S : Particles N) (V : (Fin N → Space) → ℝ) : Particles N :=
  { S with potential := fun x => S.potential x + V x }

/-- The energy levels, by the min-max principle. They are counted from 0, with multiplicity. -/
noncomputable def Particles.level {N : ℕ} (S : Particles N) (k : ℕ) : ℝ :=
  sInf {E | ∃ ψ : Fin (k + 1) → (Fin N → Space) → ℝ, ∀ c : Fin (k + 1) → ℝ, ∑ a, c a ^ 2 = 1 →
    S.IsState (∑ a, c a • ψ a) ∧ S.energy (∑ a, c a • ψ a) ≤ E}

noncomputable def mean {N : ℕ} (f ψ : (Fin N → Space) → ℝ) : ℝ :=
  ∫ x, f x * ψ x ^ 2

/-- The value of `A` in the ground state, or its least value if there are several: the lower limit of
`A ψ` as the energy of `ψ` tends to the lowest. -/
noncomputable def Particles.groundValue {N : ℕ} (S : Particles N) (A : ((Fin N → Space) → ℝ) → ℝ) : ℝ :=
  sSup {a | ∃ ε > 0, ∀ ψ, S.IsState ψ → S.energy ψ ≤ S.groundEnergy + ε → a ≤ A ψ}

/-- Moving point charges, among any fixed nuclei. Particles with the same label are identical and have
the same spin projection. They are bosons if that label is in `bosons`, and otherwise fermions. -/
noncomputable def moving (N : ℕ) (mass charge : Fin N → ℝ) (label : Fin N → ℕ) (bosons : List ℕ)
    (fixed : List (ℝ × Space)) : Particles N where
  mass := mass
  potential x := (∑ i, ((∑ j ∈ Finset.Iio i, charge i * charge j / ‖x i - x j‖) +
    (fixed.map fun n => charge i * n.1 / ‖x i - n.2‖).sum)) + nuclearRepulsion fixed
  Allowed ψ := ∀ i j, i ≠ j → label i = label j →
    ∀ x, ψ (x ∘ Equiv.swap i j) = if label i ∈ bosons then ψ x else -ψ x

noncomputable def nuclei : List (ℝ × Space) :=
  [(13, !₂[0, 0, 1.183]), (6, !₂[0, 0, -2.564])]

noncomputable def particles : Particles 19 :=
  moving 19
    (mass := ![1, 1, 1, 1, 1, 1, 1, 1, 1, 1, 1, 1, 1, 1, 1, 1, 1, 1, 1])
    (charge := ![-1, -1, -1, -1, -1, -1, -1, -1, -1, -1, -1, -1, -1, -1, -1, -1, -1, -1, -1])
    (label := ![0, 0, 0, 0, 0, 0, 0, 0, 0, 0, 0, 0, 0, 0, 0, 0, 0, 0, 0])
    (bosons := [0]) (fixed := nuclei)

noncomputable def quantity : ℝ :=
  particles.groundEnergy

def Claim (bound : ℝ) : Prop :=
  bound ≤ quantity
```

## Numerical facts

These assertions were checked in ball arithmetic. The proof assumes them, as the proposition `Facts` about exact real numbers, with their definitions in the namespace `Numerics`. A body of `...` stands for an array in the certificate.

```python
def dW(i: Nat) -> Real: ...
def dT(i: Nat) -> Real: ...
def da(i: Nat) -> Real: ...
def dz(i: Nat) -> Real: ...
def dcu(i: Nat) -> Real: ...
def dv(i: Nat) -> Real: ...
def dt(i: Nat) -> Real: ...
def dD(i: Nat, j: Nat, k: Nat) -> Real: ...
def dB(i: Nat, j: Nat, k: Nat) -> Real: ...
def dC(i: Nat, j: Nat) -> Real: ...
def dN(i: Nat, j: Nat) -> Real: ...
def dR(i: Nat) -> Real: ...
nk = 12
def am(a: Real, b: Real) -> Real:
    return (pi/(a+b))*sqrt(pi/(a+b))
def ov(a: Real, b: Real, d: Real) -> Real:
    return am(a,b)*exp(-(a*b/(a+b))*d**2)
def gr(i: Nat) -> Real:
    return (real(i)/50000)**4
@table(nk)
def ww(k: Nat) -> Real:
    return dv(k)*am(2*dt(k),2*dt(k))
def wl(r: Real) -> Real:
    return sum(ww(k)*exp(-dt(k)*r**2) for k in range(nk))
def wu(r: Real) -> Real:
    return sum(dW(k)*exp(-dT(k)*r**2) for k in range(57))
@table(2,nk,55)
def uc(X: Nat, k: Nat, j: Nat) -> Real:
    return dD(X,k,j)*am(2*dt(k),dB(X,k,j))
@table(2,nk,55)
def ue(X: Nat, k: Nat, j: Nat) -> Real:
    return 2*dt(k)*dB(X,k,j)/(2*dt(k)+dB(X,k,j))
def U(X: Nat, r: Real) -> Real:
    return sum(dv(k)*sum(uc(X,k,j)*exp(-ue(X,k,j)*r**2) for j in range(55)) for k in range(nk))
def pp(X: Nat, u: Real) -> Real:
    return sum(dC(X,k)*max(dN(X,k)-u,0)**2 for k in range(1000))
def qq(X: Nat, u: Real) -> Real:
    return sum(dC(X,k)*max(dN(X,k)-u,0) for k in range(1000))
def Z(X: Nat) -> Real:
    return 13 if X==0 else 6
@table(2,112500)
def cell(X: Nat, i: Nat) -> Real:
    return 0.499*(3*pp(X,gr(i+1)**2)-4*gr(i+1)**2*qq(X,gr(i)**2)-gr(i+1)**2*pp(X,gr(i)**2)**2)+U(X,gr(i+1))+(0 if i==0 else 0.000125/gr(i+1)**2-Z(X)/gr(i))
@table(2,450,250)
def mn(X: Nat, i: Nat, j: Nat) -> Real:
    return cell(X,i*250) if j==0 else min(mn(X,i,j-1),cell(X,i*250+j))
@table(2,450)
def lo(X: Nat, i: Nat) -> Real:
    return mn(X,i,249)-0.0001
def mm(X: Nat, i: Nat, k: Nat, d: Real) -> Real:
    return sum(dD(X,k,j)*dD(i,k,l)*ov(dB(X,k,j),dB(i,k,l),d) for j in range(55) for l in range(55))
def cs(k: Nat) -> Real:
    return (19*am(2*dt(k),2*dt(k))+mm(0,0,k,0)+2*mm(0,1,k,3.747)+mm(1,1,k,0))/2
def pe(i: Nat, j: Nat) -> Real:
    return lo(0,i)+lo(1,j) if 3.747<=gr((i+1)*250)+gr((j+1)*250) and gr(i*250)<=gr((j+1)*250)+3.747 else 0
@table(450,451)
def m1(i: Nat, j: Nat) -> Real:
    return -1 if j==0 else min(m1(i,j-1),pe(i,j-1))
@table(451)
def m2(i: Nat) -> Real:
    return -1 if i==0 else min(m2(i-1),m1(i-1,450))
ee = show(m2(450)-0.0001)
nm = sum(dcu(i)*dcu(j)*ov(da(i),da(j),dz(i)-dz(j)) for i in range(20) for j in range(20))
@table(20)
def cc(i: Nat) -> Real:
    return dcu(i)/sqrt(nm)
@table(400)
def ra(i: Nat) -> Real:
    return da(i//20)+da(i%20)
@table(400)
def rz(i: Nat) -> Real:
    return (da(i//20)*dz(i//20)+da(i%20)*dz(i%20))/ra(i)
@table(400)
def rc(i: Nat) -> Real:
    return cc(i//20)*cc(i%20)*exp(-(da(i//20)*da(i%20)/ra(i))*(dz(i//20)-dz(i%20))**2)
def kk(s: Real) -> Real:
    return sum((cc(i))*(cc(j)*da(j))*ov(s*da(i),da(j),dz(i)-dz(j)) for i in range(20) for j in range(20))
def att(z: Real) -> Real:
    return sum(rc(i)*dW(k)*ov(ra(i),dT(k),rz(i)-z) for i in range(400) for k in range(57))
rep = sum(rc(j)*(rc(i)*dW(k)*am(ra(i),dT(k)))*ov(ra(j),ra(i)*dT(k)/(ra(i)+dT(k)),rz(j)-rz(i)) for j in range(400) for i in range(400) for k in range(57))
assert all(0<dv(k) and 0<dt(k) and all(0<dD(X,k,j) and 0<dB(X,k,j) for X in range(2) for j in range(55)) for k in range(nk))
assert all(0<=dC(X,k) and dN(X,k)<=dR(X)**2 for X in range(2) for k in range(1000))
assert 0<dR(0) and 0<dR(1) and dR(0)+dR(1)<3.747 and ee<=-1 and 0<nm
assert all(0<dW(k) and 0<dT(k) for k in range(57))
assert all(0<cc(i) and 0<da(i) for i in range(20))
assert all(wl(gr(i))<=1/gr(i+1)+0.001 for i in range(500000)) and wl(10000)<=0.001
assert all(wu(gr(i))<=1/gr(i+1)+0.001 for i in range(500000)) and wu(10000)<=0.001
assert all(i<2000 or 1/gr(i)<=1.0006*wu(gr(i+1))+0.000003/gr(i+1)**2+0.001 for i in range(500000))
assert all(lo(X,i//250)<=cell(X,i) for X in range(2) for i in range(112500))
assert all(ee<=pe(i,j) for i in range(450) for j in range(450))
LB = show(19*ee-sum(dv(k)*cs(k) for k in range(nk))-0.171+78/3.747)
UB = show(0.500216*19*(40000*(kk(0.9999)-kk(1)))+171*1.0006*rep-19*(13*att(1.183)+6*att(-2.564))+0.532+78/3.747)
assert -771.4793<=LB and UB< -620.4099
```

The certificate's arrays, by value or by size: dW: 57; dT: 57; da: 20; dz: 20; dcu: 20; dv: 12; dt: 12; dD: 2 × 12 × 55; dB: 2 × 12 × 55; dC: 2 × 1000; dN: 2 × 1000; dR = [1.375, 2.365].

The calls to `show` printed:

```text
[-5.308815382523894923978952 +/- 2.69e-25]
[-771.4792569683424460696858 +/- 2.15e-23]
[-620.4099677211065829169424 +/- 1.07e-23]
```

## Proof

Comments that start with `-->` or `/->` are Lean's own output: what is new in the first goal and its hypotheses before the next tactic, apart from very long entries. In them, … is a subterm that hasn't changed since that goal or hypothesis was last shown.

```lean
noncomputable section
open Finset Numerics Filter Topology
abbrev Cf := Fin 19 → Space
def ev (i:Fin 19) (k:Fin 3) : Cf := Pi.single i (EuclideanSpace.single k 1)
def Ti (ψ:Cf→ℝ) (i) := ∑ k, ∫ x, fderiv ℝ ψ x (ev i k)^2
lemma ns (x:Space) : ‖x‖^2=∑ k, x k^2 := by simp [EuclideanSpace.norm_sq_eq]
lemma ld {F:Cf→ℝ} (h:ContDiff ℝ 1 F) (x v) : HasDerivAt (fun t:ℝ=>F (x+t•v)) (fderiv ℝ F x v) 0 :=
  (h.differentiable (by simp) x).hasFDerivAt.hasLineDerivAt v
lemma cd {F:Cf→ℝ} (h:ContDiff ℝ 1 F) (v) : Continuous fun x=>fderiv ℝ F x v :=
  (h.continuous_fderiv (by simp)).clm_apply continuous_const
structure St (ψ:Cf→ℝ) : Prop where
  d : ContDiff ℝ 1 ψ
  c : HasCompactSupport ψ
  n : ∫ x, ψ x^2=1
def Ex (ψ f:Cf→ℝ) (b:ℝ) := Integrable (fun x=>f x*ψ x^2) ∧ ∫ x,f x*ψ x^2 ≤ b
section
variable {ψ f g:Cf→ℝ} {a b:ℝ}
lemma Ex.add (h:Ex ψ f a) (k:Ex ψ g b) : Ex ψ (fun x=>f x+g x) (a+b) := …  -- left out, as it's much like another proof
lemma Ex.mul (h:Ex ψ f a) (c:ℝ) (k:0≤c) : Ex ψ (fun x=>c*f x) (c*a) := by
  simp only [Ex,mul_assoc,integral_const_mul]; /-> ⊢ Integrable (fun x => c * (f x * ψ x ^ 2)) volume ∧ c * ∫ (a : Cf), f a * ψ a ^ 2 ≤ c * a -/ exact ⟨h.1.const_mul c,mul_le_mul_of_nonneg_left h.2 k⟩
lemma Ex.sum {ι} (s:Finset ι) {f:ι→Cf→ℝ} {a:ι→ℝ} (h:∀i∈s,Ex ψ (f i) (a i)) : Ex ψ (fun x=>∑i∈s,f i x) (∑i∈s,a i) := by
  simp only [Ex,sum_mul]; rw [integral_finset_sum _ fun i k=>(h i k).1]
  --> ⊢ Integrable (fun x => ∑ i ∈ s, f i x * ψ x ^ 2) volume ∧ ∑ i ∈ s, ∫ (a : Cf), f i a * ψ a ^ 2 ≤ ∑ i ∈ s, a i
  exact ⟨integrable_finset_sum _ fun i k=>(h i k).1,sum_le_sum fun i k=>(h i k).2⟩
lemma St.j (h:St ψ) (c:Continuous f) : Integrable fun x=>f x*ψ x :=
  (c.mul h.d.continuous).integrable_of_hasCompactSupport h.c.mul_left
lemma St.i (h:St ψ) (c:Continuous f) : Integrable fun x=>f x*ψ x^2 := by
  simpa [sq,mul_assoc] using h.j (c.mul h.d.continuous)
lemma St.k (h:St ψ) (v) : Integrable fun x=>fderiv ℝ ψ x v^2 := by
  simp only [sq]; /-> ⊢ Integrable (fun x => (fderiv ℝ ψ x) v * (fderiv ℝ ψ x) v) volume -/ exact ((cd h.d v).mul (cd h.d v)).integrable_of_hasCompactSupport (h.c.fderiv_apply ℝ v).mul_left
lemma exc (h:∫x,ψ x^2=1) (c) : Ex ψ (fun _=>c) c :=
  ⟨(integrable_of_integral_eq_one h).const_mul c,by simp [integral_const_mul,h]⟩
lemma ibp (h:St ψ) (c:ContDiff ℝ 1 f) (v) : Ex ψ (fun x=>fderiv ℝ f x v-f x^2) (∫x,fderiv ℝ ψ x v^2) := by
  have e (x) : fderiv ℝ (fun x=>ψ x^2) x v=2*fderiv ℝ ψ x v*ψ x := by
    rw [(ld (h.d.pow 2) x v).unique ((ld h.d x v).pow 2)]; simp; /-> ⊢ 2 * ψ x * (fderiv ℝ ψ x) v = 2 * (fderiv ℝ ψ x) v * ψ x -/ ring
  have A:=h.i (cd c v)
  --> A : Integrable (fun x => (fderiv ℝ f x) v * ψ x ^ 2) volume
  have B:Integrable fun x=>f x*fderiv ℝ (fun x=>ψ x^2) x v := by
    simpa [e,mul_assoc] using h.j (c.continuous.mul ((cd h.d v).const_mul 2))
  have C:=integral_mul_fderiv_eq_neg_fderiv_mul_of_integrable A B (h.i c.continuous) (fun x _=>c.differentiable (by simp) x) (fun x _=>(h.d.pow 2).differentiable (by simp) x)
  --> C : ∫ (x : Cf), f x * (fderiv ℝ (fun x => ψ x ^ 2) x) v = -∫ (x : Cf), (fderiv ℝ f x) v * ψ x ^ 2
  have D:=h.i (f:=fun x=>fderiv ℝ f x v-f x^2) ((cd c v).sub (c.continuous.pow 2))
  --> D : Integrable (fun x => ((fderiv ℝ f x) v - f x ^ 2) * ψ x ^ 2) volume
  have E:=integral_mono D ((A.add B).add (h.k v)) (fun x=>by
    --> x : Cf
    --> ⊢ ((fderiv ℝ f x) v - f x ^ 2) * ψ x ^ 2 ≤ (((fun x => (fderiv ℝ f x) v * ψ x ^ 2) + fun x => f x * (fderiv ℝ (fun x => ψ x ^ 2) x) v) + fun x => (fderiv ℝ ψ x) v ^ 2) x
    simp only [Pi.add_apply,e]; /-> ⊢ … ≤ (fderiv ℝ f x) v * ψ x ^ 2 + f x * (2 * (fderiv ℝ ψ x) v * ψ x) + (fderiv ℝ ψ x) v ^ 2 -/ nlinarith [sq_nonneg (f x*ψ x+fderiv ℝ ψ x v)])
  --> E : ∫ (x : Cf), ((fderiv ℝ f x) v - f x ^ 2) * ψ x ^ 2 ≤ ∫ (x : Cf), (((fun x => (fderiv ℝ f x) v * ψ x ^ 2) + fun x => f x * (fderiv ℝ (fun x => ψ x ^ 2) x) v) + fun x => (fderiv ℝ ψ x) v ^ 2) x
  rw [integral_add' (A.add B) (h.k v),integral_add' A B] at E
  --> E : … ≤ ((∫ (a : Cf), (fderiv ℝ f a) v * ψ a ^ 2) + ∫ (a : Cf), f a * (fderiv ℝ (fun x => ψ x ^ 2) a) v) + ∫ (a : Cf), (fderiv ℝ ψ a) v ^ 2
  exact ⟨D,by linarith⟩
def Co (i) (y:Cf→Space) := ContDiff ℝ 1 y ∧ ∀x k (t:ℝ), y (x+t•ev i k)=y x+t•EuclideanSpace.single k 1
lemma co1 (i) (A:Space) : Co i fun x=>x i-A := ⟨by fun_prop,by intros; simp [ev]; /-> x✝ : Cf;  k✝ : Fin 3;  t✝ : ℝ  ⊢ x✝ i + t✝ • EuclideanSpace.single k✝ 1 - A = x✝ i - A + t✝ • EuclideanSpace.single k✝ 1 -/ abel⟩
lemma co2 {i j} (h:j∈Iio i) : Co i fun x=>x i-x j := ⟨by fun_prop,by intros; simp [ev,(mem_Iio.1 h).ne]; /-> x✝ : Cf;  k✝ : Fin 3;  t✝ : ℝ  ⊢ x✝ i + t✝ • EuclideanSpace.single k✝ 1 - x✝ j = x✝ i - x✝ j + t✝ • EuclideanSpace.single k✝ 1 -/ abel⟩
lemma dn (y:Space) (k) : HasDerivAt (fun t:ℝ=>‖y+t•EuclideanSpace.single k 1‖^2) (2*y k) 0 := …  -- left out, as it's much like another proof
lemma rad {i y} (h:Co i y) {p q:ℝ→ℝ} (c:ContDiff ℝ 1 fun x=>p (‖y x‖^2)) (d:∀u,0≤u→HasDerivAt p (q u) u) (k) :
 ContDiff ℝ 1 (fun x=>p (‖y x‖^2)*y x k) ∧ ∀x,fderiv ℝ (fun x=>p (‖y x‖^2)*y x k) x (ev i k)=p (‖y x‖^2)+2*q (‖y x‖^2)*y x k^2 := by
  have C:=c.mul (contDiff_euclidean.1 h.1 k)
  --> C : ContDiff ℝ 1 fun x => p (‖y x‖ ^ 2) * (y x).ofLp k
  refine ⟨C,fun x=>?_⟩
  --> x : Cf
  have A:=ld C x (ev i k)
  --> A : HasDerivAt (fun t => p (‖y (x + t • ev i k)‖ ^ 2) * (y (x + t • ev i k)).ofLp k) ((fderiv ℝ (fun x => p (‖y x‖ ^ 2) * (y x).ofLp k) x) (ev i k)) 0
  have B:=((d (‖y x‖^2) (sq_nonneg _)).comp_of_eq 0 (dn (y x) k) (by simp)).fun_mul ((hasDerivAt_id (0:ℝ)).const_add (y x k))
  --> B : HasDerivAt (fun i => (p ∘ fun t => ‖y x + t • EuclideanSpace.single k 1‖ ^ 2) i * ((y x).ofLp k + id i)) (q (‖y x‖ ^ 2) * (2 * (y x).ofLp k) * ((y x).ofLp k + id 0) + (p ∘ fun t => ‖y x + t • EuclideanSpace.single k 1‖ ^ 2) 0 * 1) 0
  simp [h.2] at A B
  --> A : HasDerivAt (fun t => p (‖y x + t • EuclideanSpace.single k 1‖ ^ 2) * ((y x).ofLp k + t)) … 0
  --> B : HasDerivAt (fun i => p (‖y x + i • EuclideanSpace.single k 1‖ ^ 2) * ((y x).ofLp k + i)) (q (‖y x‖ ^ 2) * (2 * (y x).ofLp k) * (y x).ofLp k + p (‖y x‖ ^ 2)) 0
  rw [A.unique B]; /-> ⊢ q (‖y x‖ ^ 2) * (2 * (y x).ofLp k) * (y x).ofLp k + p (‖y x‖ ^ 2) = … -/ ring
lemma hardy (h:St ψ) {i y} (c:Co i y) : Ex ψ (fun x=>1/‖y x‖^2) (4*Ti ψ i) := by
  have cy:=c.1.continuous
  --> cy : Continuous y
  have A (e:ℝ) (he:0<e) : Ex ψ (fun x=>‖y x‖^2/(‖y x‖^2+e)^2) (4*Ti ψ i) := by
    have R:=rad c (p:=fun u=>(u+e)⁻¹/2) (q:=fun u=> -1/(u+e)^2/2) ((((c.1.norm_sq ℝ).add contDiff_const).inv (fun x=>by positivity)).div_const 2) (fun u hu=>(((hasDerivAt_id' u).add_const e).inv (by positivity)).div_const 2)
    --> R : ∀ (k : Fin 3), (ContDiff ℝ 1 fun x => (‖y x‖ ^ 2 + e)⁻¹ / 2 * (y x).ofLp k) ∧ ∀ (x : Cf), (fderiv ℝ (fun x => (‖y x‖ ^ 2 + e)⁻¹ / 2 * (y x).ofLp k) x) (ev i k) = (‖y x‖ ^ 2 + e)⁻¹ / 2 + 2 * (-1 / (‖y x‖ ^ 2 + e) ^ 2 / 2) * (y x).ofLp k ^ 2
    have B:=(Ex.sum univ fun k _=>ibp h (R k).1 (ev i k)).mul 4 (by norm_num)
    --> B : Ex ψ (fun x => 4 * ∑ i_1, ((fderiv ℝ (fun x => (‖y x‖ ^ 2 + e)⁻¹ / 2 * (y x).ofLp i_1) x) (ev i i_1) - ((‖y x‖ ^ 2 + e)⁻¹ / 2 * (y x).ofLp i_1) ^ 2)) (4 * ∑ i_1, ∫ (x : Cf), (fderiv ℝ ψ x) (ev i i_1) ^ 2)
    have I:=h.i (f:=fun x=>‖y x‖^2/(‖y x‖^2+e)^2) (Continuous.div (by fun_prop) (by fun_prop) fun x=>by positivity)
    --> I : Integrable (fun x => ‖y x‖ ^ 2 / (‖y x‖ ^ 2 + e) ^ 2 * ψ x ^ 2) volume
    refine ⟨I,(integral_mono I B.1 fun x=>mul_le_mul_of_nonneg_right ?_ (sq_nonneg _)).trans B.2⟩
    --> x : Cf
    --> ⊢ ‖y x‖ ^ 2 / (‖y x‖ ^ 2 + e) ^ 2 ≤ (fun x => 4 * ∑ i_1, ((fderiv ℝ (fun x => (‖y x‖ ^ 2 + e)⁻¹ / 2 * (y x).ofLp i_1) x) (ev i i_1) - ((‖y x‖ ^ 2 + e)⁻¹ / 2 * (y x).ofLp i_1) ^ 2)) x
    simp only [fun k=>(R k).2]
    --> ⊢ ‖y x‖ ^ 2 / (‖y x‖ ^ 2 + e) ^ 2 ≤ 4 * ∑ x_1, ((‖y x‖ ^ 2 + e)⁻¹ / 2 + 2 * (-1 / (‖y x‖ ^ 2 + e) ^ 2 / 2) * (y x).ofLp x_1 ^ 2 - ((‖y x‖ ^ 2 + e)⁻¹ / 2 * (y x).ofLp x_1) ^ 2)
    simp only [ns,Fin.sum_univ_three]
    field_simp
    --> ⊢ ((y x).ofLp 0 ^ 2 + (y x).ofLp 1 ^ 2 + (y x).ofLp 2 ^ 2) * 2 ^ 2 ≤ 4 * (2 * ((y x).ofLp 0 ^ 2 + (y x).ofLp 1 ^ 2 + (y x).ofLp 2 ^ 2 + e + -((y x).ofLp 0 ^ 2 * 2)) - (y x).ofLp 0 ^ 2 + (2 * ((y x).ofLp 0 ^ 2 + (y x).ofLp 1 ^ 2 + (y x).ofLp 2 ^ 2 + e + -((y x).ofLp 1 ^ 2 * 2)) - (y x).ofLp 1 ^ 2) + (2 * ((y x).ofLp 0 ^ 2 + (y x).ofLp 1 ^ 2 + (y x).ofLp 2 ^ 2 + e + -((y x).ofLp 2 ^ 2 * 2)) - (y x).ofLp 2 ^ 2))
    nlinarith
  have B (n:ℕ):=A (1/(n+1)) (by positivity)
  --> B : ∀ (n : ℕ), Ex ψ (fun x => ‖y x‖ ^ 2 / (‖y x‖ ^ 2 + 1 / (↑n + 1)) ^ 2) (4 * Ti ψ i)
  let F (n:ℕ) (x):=‖y x‖^2/(‖y x‖^2+1/(n+1))^2*ψ x^2
  have T (x) : Tendsto (F · x) atTop (𝓝 (1/‖y x‖^2*ψ x^2)) := by
    by_cases z:‖y x‖=0
    --> z : ‖y x‖ = 0
    · simp [F,z]
    --> z : ¬‖y x‖ = 0
    have := ((tendsto_const_nhds (x:=‖y x‖^2)).div ((tendsto_one_div_add_atTop_nhds_zero_nat.const_add (‖y x‖^2)).pow 2) (by positivity)).mul_const (ψ x^2)
    --> this : Tendsto (fun x_1 => ((fun x_2 => ‖y x‖ ^ 2) / fun x_2 => (‖y x‖ ^ 2 + 1 / (↑x_2 + 1)) ^ 2) x_1 * ψ x ^ 2) atTop (𝓝 (‖y x‖ ^ 2 / (‖y x‖ ^ 2 + 0) ^ 2 * ψ x ^ 2))
    rwa [show ‖y x‖^2/(‖y x‖^2+0)^2=1/‖y x‖^2 by rw [add_zero]; field_simp] at this
  have M (x) : Monotone (F · x) := by intro a b l; dsimp [F]; /-> a b : ℕ;  l : a ≤ b  ⊢ ‖y x‖ ^ 2 / (‖y x‖ ^ 2 + 1 / (↑a + 1)) ^ 2 * ψ x ^ 2 ≤ ‖y x‖ ^ 2 / (‖y x‖ ^ 2 + 1 / (↑b + 1)) ^ 2 * ψ x ^ 2 -/ gcongr
  have I:Integrable fun x=>1/‖y x‖^2*ψ x^2 := by
    have cp:=h.d.continuous
    --> cp : Continuous ψ
    refine ⟨Measurable.aestronglyMeasurable (by fun_prop),(hasFiniteIntegral_iff_ofReal (ae_of_all _ fun x=>by positivity)).2 ?_⟩
    --> ⊢ ∫⁻ (a : Cf), ENNReal.ofReal (1 / ‖y a‖ ^ 2 * ψ a ^ 2) < ⊤
    refine lt_of_le_of_lt (le_of_tendsto' (lintegral_tendsto_of_tendsto_of_monotone (fun n=>(B n).1.aemeasurable.ennreal_ofReal) (ae_of_all _ fun x a b l=>ENNReal.ofReal_le_ofReal (M x l)) (ae_of_all _ fun x=>ENNReal.tendsto_ofReal (T x))) fun n=>?_) (ENNReal.ofReal_lt_top (r:=4*Ti ψ i))
    --> n : ℕ
    --> ⊢ ∫⁻ (x : Cf), ENNReal.ofReal ((fun x => ‖y x‖ ^ 2 / (‖y x‖ ^ 2 + 1 / (↑n + 1)) ^ 2) x * ψ x ^ 2) ≤ ENNReal.ofReal (4 * Ti ψ i)
    rw [←ofReal_integral_eq_lintegral_ofReal (B n).1 (ae_of_all _ fun x=>by positivity)]
    --> ⊢ ENNReal.ofReal (∫ (x : Cf), … * ψ x ^ 2) ≤ ENNReal.ofReal (4 * Ti ψ i)
    exact ENNReal.ofReal_le_ofReal (B n).2
  exact ⟨I,le_of_tendsto' (integral_tendsto_of_tendsto_of_monotone (fun n=>(B n).1) I (ae_of_all _ M) (ae_of_all _ T)) fun n=>(B n).2⟩
lemma ci (h:St ψ) {i y} (c:Co i y) : Integrable fun x=>1/‖y x‖*ψ x^2 := by
  have cy:=c.1.continuous
  --> cy : Continuous y
  have cp:=h.d.continuous
  --> cp : Continuous ψ
  refine ((hardy h c).add (exc h.n 1)).1.mono' (Measurable.aestronglyMeasurable (by fun_prop)) (ae_of_all _ fun x=>?_)
  --> x : Cf  ⊢ ‖1 / ‖y x‖ * ψ x ^ 2‖ ≤ (fun x => 1 / ‖y x‖ ^ 2 + 1) x * ψ x ^ 2
  rw [Real.norm_of_nonneg (by positivity)]; dsimp only; rw [←one_div_pow]; gcongr; /-> ⊢ 1 / ‖y x‖ ≤ (1 / ‖y x‖) ^ 2 + 1 -/ nlinarith [sq_nonneg (1/‖y x‖-1)]
def pt (z:ℝ):Space := !₂[0,0,z]
lemma pd (a b) : ‖pt a-pt b‖=|a-b| := by simp [EuclideanSpace.norm_eq,pt,Fin.sum_univ_three,Real.sqrt_sq_eq_abs]
notation "PA" => pt 1.183
notation "PB" => pt (-2.564)
lemma ab : ‖PA-PB‖=3.747 := by rw [pd]; norm_num
lemma pot (x) : particles.potential x=(∑i,((∑j∈Iio i,1/‖x i-x j‖)+(-13*(1/‖x i-PA‖)+ -6*(1/‖x i-PB‖))))+78/3.747 := by
  have e:(![-1,-1,-1,-1,-1,-1,-1,-1,-1,-1,-1,-1,-1,-1,-1,-1,-1,-1,-1]:Fin 19→ℝ)=fun _=> -1 := by ext i; /-> i : Fin (Nat.succ 18)  ⊢ ![-1, -1, -1, -1, -1, -1, -1, -1, -1, -1, -1, -1, -1, -1, -1, -1, -1, -1, -1] i = -1 -/ fin_cases i <;> rfl
  --> e : ![-1, -1, -1, -1, -1, -1, -1, -1, -1, -1, -1, -1, -1, -1, -1, -1, -1, -1, -1] = fun x => -1
  have n:nuclei=[(13,PA),(6,PB)]:=rfl
  simp only [particles,moving,e,n]
  --> ⊢ ∑ x_1, (∑ x_2 < x_1, -1 * -1 / ‖x x_1 - x x_2‖ + (List.map (fun n => -1 * n.1 / ‖x x_1 - n.2‖) [(13, PA), (6, PB)]).sum) + nuclearRepulsion [(13, PA), (6, PB)] = …
  simp [nuclearRepulsion,ab,div_eq_mul_inv]; /-> ⊢ 13 * 6 = 78 ∨ 3.747 = 0 -/ norm_num
lemma en (h:St ψ) : Integrable (fun x=>particles.potential x*ψ x^2) ∧ particles.energy ψ=(∑i,Ti ψ i)/2+∫x,particles.potential x*ψ x^2 := by
  have A (i A) (c:ℝ) : Ex ψ (fun x=>c*(1/‖x i-A‖)) _ := ⟨by simpa only [mul_assoc] using (ci h (co1 i A)).const_mul c,le_rfl⟩
  --> A : ∀ (i : Fin 19) (A : Space) (c : ℝ), Ex ψ (fun x => c * (1 / ‖x i - A‖)) (∫ (x : Cf), (fun x => c * (1 / ‖x i - A‖)) x * ψ x ^ 2)
  have I:=((Ex.sum univ fun i _=>(Ex.sum (Iio i) fun j l=>⟨ci h (co2 l),le_rfl⟩).add ((A i PA (-13)).add (A i PB (-6)))).add (exc h.n (78/3.747))).1
  --> I : Integrable (fun x => (fun x => ∑ i, (∑ i_1 < i, 1 / ‖x i - x i_1‖ + (-13 * (1 / ‖x i - PA‖) + -6 * (1 / ‖x i - PB‖))) + 78 / 3.747) x * ψ x ^ 2) volume
  simp only [←pot] at I
  --> I : Integrable (fun x => particles.potential x * ψ x ^ 2) volume
  have m (i):particles.mass i=1 := by fin_cases i <;> rfl
  have k (x):kinetic particles.mass ψ x=(∑i,∑k,fderiv ℝ ψ x (ev i k)^2)/2 := by simp only [kinetic,m,ev,mul_one,sum_div]
  have J (i):=integrable_finset_sum univ fun k _=>h.k (ev i k)
  --> J : ∀ (i : Fin 19), Integrable (fun a => ∑ i_1, (fderiv ℝ ψ a) (ev i i_1) ^ 2) volume
  refine ⟨I,?_⟩
  --> ⊢ particles.energy ψ = (∑ i, Ti ψ i) / 2 + ∫ (x : Fin 19 → Space), particles.potential x * ψ x ^ 2
  simp only [Particles.energy,k]
  --> ⊢ ∫ (x : Fin 19 → Space), (∑ i, ∑ k, (fderiv ℝ ψ x) (ev i k) ^ 2) / 2 + particles.potential x * ψ x ^ 2 = …
  rw [integral_add ((integrable_finset_sum _ fun i _=>J i).div_const 2) I,integral_div,integral_finset_sum _ fun i _=>J i]
  --> ⊢ (∑ i, ∫ (a : Cf), ∑ i_1, (fderiv ℝ ψ a) (ev i i_1) ^ 2) / 2 + ∫ (a : Cf), particles.potential a * ψ a ^ 2 = …
  simp only [Ti,fun i=>integral_finset_sum univ fun k _=>h.k (ev i k)]
end
def G (a:ℝ) (A x:Space) := Real.exp (-a*‖x-A‖^2)
lemma gp {a b:ℝ} (h:0<a+b) (A B x) : G a A x*G b B x=Real.exp (-(a*b/(a+b))*‖A-B‖^2)*G (a+b) ((a+b)⁻¹•(a•A+b•B)) x := by
  simp only [G,←Real.exp_add,ns,Fin.sum_univ_three]; congr 1; simp; field_simp; ring
def HI (f:Space→ℝ) (a:ℝ) := Integrable f ∧ ∫x,f x=a
lemma gg {a b:ℝ} (h:0<a+b) (A B) : HI (fun x=>G a A x*G b B x) (ov a b ‖A-B‖) := by
  have e:∫x,G a A x*G b B x=ov a b ‖A-B‖ := by
    simp only [gp h,integral_const_mul]; unfold G
    --> ⊢ Real.exp (-(a * b / (a + b)) * ‖A - B‖ ^ 2) * ∫ (a_1 : Space), Real.exp (-(a + b) * ‖a_1 - (a + b)⁻¹ • (a • A + b • B)‖ ^ 2) = ov a b ‖A - B‖
    rw [integral_sub_right_eq_self (fun x:Space=>Real.exp (-(a+b)*‖x‖^2)),GaussianFourier.integral_rexp_neg_mul_sq_norm h,show (Module.finrank ℝ Space:ℝ)/2=1+1/2 by simp; norm_num,Real.rpow_add (by positivity),Real.rpow_one,←Real.sqrt_eq_rpow,mul_comm]; /-> ⊢ Real.pi / (a + b) * √(Real.pi / (a + b)) * Real.exp (-(a * b / (a + b)) * ‖A - B‖ ^ 2) = ov a b ‖A - B‖ -/ rfl
  exact ⟨Integrable.of_integral_ne_zero (by rw [e]; unfold ov am; positivity),e⟩
lemma HI.sum {ι} (s:Finset ι) {f:ι→Space→ℝ} {a:ι→ℝ} (h:∀i∈s,HI (f i) (a i)) : HI (fun x=>∑i∈s,f i x) (∑i∈s,a i) := …  -- left out, as it's much like another proof
lemma HI.mul {f a} (h:HI f a) (c) : HI (fun x=>c*f x) (c*a) := ⟨h.1.const_mul c,by rw [integral_const_mul,h.2]⟩
lemma HI.add {f a g b} (h:HI f a) (k:HI g b) : HI (fun x=>f x+g x) (a+b) := ⟨h.1.add k.1,by rw [integral_add h.1 k.1,h.2,k.2]⟩
def mix {ι} (s:Finset ι) (c a:ι→ℝ) (A:ι→Space) (x) := ∑i∈s,c i*G (a i) (A i) x
lemma mx {ι κ} {s:Finset ι} {t:Finset κ} {a:ι→ℝ} {b:κ→ℝ} (h:∀i∈s,0<a i) (k:∀i∈t,0<b i) (c d A B) : HI (fun x=>mix s c a A x*mix t d b B x) (∑i∈s,∑j∈t,c i*d j*ov (a i) (b j) ‖A i-B j‖) := by
  convert HI.sum s fun i p=>HI.sum t fun j q=>(gg (add_pos (h i p) (k j q)) (A i) (B j)).mul (c i*d j) using 2
  --> x✝ : Space
  --> ⊢ mix s c a A x✝ * mix t d b B x✝ = ∑ i ∈ s, ∑ i_1 ∈ t, c i * d i_1 * (G (a i) (A i) x✝ * G (b i_1) (B i_1) x✝)
  simp only [mix,sum_mul_sum]; /-> ⊢ ∑ i ∈ s, ∑ j ∈ t, c i * G (a i) (A i) x✝ * (d j * G (b j) (B j) x✝) = … -/ exact sum_congr rfl fun _ _=>sum_congr rfl fun _ _=>by ring
lemma tri (f:Fin 19→Fin 19→ℝ) (h:∀i j,f i j=f j i) : ∑i,∑j,f i j=2*(∑i,∑j∈Iio i,f i j)+∑i,f i i := …  -- left out, as it's much like another proof
lemma c171 (c:ℝ) : ∑i:Fin 19,∑_j∈Iio i,c=171*c := by simp [Fin.sum_univ_succ]; ring
lemma c19 (c:ℝ) : ∑_i:Fin 19,c=19*c := by simp
lemma gr0 (i) : 0≤gr i := by unfold gr; positivity
lemma grp {i} (h:0 < i) : 0<gr i := by unfold gr; /-> ⊢ 0 < (↑i / 50000) ^ 4 -/ positivity
lemma grm {i j} (h:i≤j) : gr i≤gr j := by unfold gr; /-> ⊢ (↑i / 50000) ^ 4 ≤ (↑j / 50000) ^ 4 -/ gcongr
lemma fc {r:ℝ} (h:0≤r) (n) (k:r<gr n) : ∃i∈range n,gr i≤r ∧ r<gr (i+1) := by
  induction n with
  --> k : r < gr 0  ⊢ ∃ i ∈ range 0, gr i ≤ r ∧ r < gr (i + 1)
  | zero => simp [gr] at k; /-> k : r < 0 -/ linarith
  | succ n ih =>
    --> ih : r < gr n → ∃ i ∈ range n, gr i ≤ r ∧ r < gr (i + 1);  k : r < gr (n + 1)
    --> ⊢ ∃ i ∈ range (n + 1), gr i ≤ r ∧ r < gr (i + 1)
    by_cases l:r<gr n
    --> l : r < gr n
    · obtain ⟨i,a,b⟩:=ih l; /-> i : ℕ;  a : i ∈ range n;  b : gr i ≤ r ∧ r < gr (i + 1) -/ exact ⟨i,by simp at *; omega,b⟩
    --> l : ¬r < gr n
    · exact ⟨n,by simp,not_lt.1 l,k⟩
lemma anti {s:Finset ℕ} {c t:ℕ→ℝ} (h:∀i∈s,0<c i ∧ 0<t i) (a b:ℝ) (p:0≤a) (q:a≤b) : ∑i∈s,c i*Real.exp (-t i*b^2)≤∑i∈s,c i*Real.exp (-t i*a^2) :=
  sum_le_sum fun i k=>by obtain ⟨u,v⟩:=h i k; simp only [neg_mul]; /-> u : 0 < c i;  v : 0 < t i  ⊢ c i * Real.exp (-(t i * b ^ 2)) ≤ c i * Real.exp (-(t i * a ^ 2)) -/ gcongr
def KC (w:ℝ→ℝ) := (∀i∈range 500000,w (gr i)≤1/gr (i+1)+0.001) ∧ w 10000≤0.001
lemma kc {w} (h:KC w) (m:∀a b,0≤a→a≤b→w b≤w a) {r} (p:0<r) : w r≤1/r+0.001 := by
  by_cases l:r<gr 500000
  --> l : r < gr 500000
  · obtain ⟨i,a,b,c⟩:=fc p.le _ l
    --> i : ℕ;  a : i ∈ range 500000;  b : gr i ≤ r;  c : r < gr (i + 1)
    linarith [h.1 i a,m _ _ (gr0 i) b,one_div_le_one_div_of_le p c.le]
  --> l : ¬r < gr 500000
  · norm_num [gr] at l; /-> l : 10000 ≤ r -/ linarith [h.2,m _ _ (by norm_num) l,one_div_pos.2 p]
structure FF : Prop where
  a : ∀k∈range nk,0<dv k ∧ 0<dt k ∧ ∀X∈range 2,∀j∈range 55,0<dD X k j ∧ 0<dB X k j
  b : ∀X∈range 2,∀k∈range 1000,0≤dC X k ∧ dN X k≤dR X^2
  c : 0<dR 0 ∧ 0<dR 1 ∧ dR 0+dR 1<3.747 ∧ ee≤ -1 ∧ 0<nm
  d : ∀k∈range 57,0<dW k ∧ 0<dT k
  e : ∀i∈range 20,0<cc i ∧ 0<da i
  f : KC wl
  g : KC wu
  h : ∀i∈range 500000,i<2000 ∨ 1/gr i≤1.0006*wu (gr (i+1))+0.000003/gr (i+1)^2+0.001
  i : ∀X∈range 2,∀i∈range 112500,lo X (i/250)≤cell X i
  j : ∀i∈range 450,∀j∈range 450,ee≤pe i j
lemma dm (u:ℝ) : HasDerivAt (fun u:ℝ=>max u 0^2) (2*max u 0) u := …  -- left out, as it's proved elsewhere
lemma dp (X u) : HasDerivAt (pp X) (-2*qq X u) u := by
  unfold pp qq; rw [mul_sum]
  --> ⊢ HasDerivAt (fun u => ∑ k ∈ range 1000, dC X k * max (dN X k - u) 0 ^ 2) (∑ i ∈ range 1000, -2 * (dC X i * max (dN X i - u) 0)) u
  exact HasDerivAt.fun_sum fun k _=>(((dm _).comp u ((hasDerivAt_id' u).const_sub (dN X k))).const_mul (dC X k)).congr_deriv (by ring)
lemma cp (X) : ContDiff ℝ 1 (pp X) := contDiff_one_iff_deriv.2 ⟨fun u=>(dp X u).differentiableAt,by rw [funext fun u=>(dp X u).deriv]; unfold qq; /-> ⊢ Continuous fun u => -2 * ∑ k ∈ range 1000, dC X k * max (dN X k - u) 0 -/ fun_prop⟩
def loc (X) (r:ℝ) := 0.499*(3*pp X (r^2)-4*r^2*qq X (r^2)-r^2*pp X (r^2)^2)+U X r+(0.000125/r^2-Z X/r)
lemma ae1 (i) (A:Space) : ∀ᵐx:Cf,0<‖x i-A‖ := (Measure.ae_eval_ne (fun _:Fin 19=>(volume:Measure Space)) i A).mono fun x h=>norm_sub_pos_iff.2 h
lemma ae2 : ∀ᵐx:Cf,∀i j,j∈Iio i→0<‖x i-x j‖ := by
  simp only [eventually_all]; intro i j h
  --> i j : Fin 19;  h : j ∈ Iio i  ⊢ ∀ᵐ (x : Cf), 0 < ‖x i - x j‖
  let L:Cf→ₗ[ℝ]Space:=LinearMap.proj (R:=ℝ) (φ:=fun _:Fin 19=>Space) i-LinearMap.proj (R:=ℝ) (φ:=fun _:Fin 19=>Space) j
  have:=Measure.addHaar_submodule volume L.ker (fun e=>by
    --> e : L.ker = ⊤  ⊢ False
    have:ev i 0∈L.ker:=by rw [e]; /-> ⊢ ev i 0 ∈ ⊤ -/ trivial
    simp [L,ev,(mem_Iio.1 h).ne] at this)
  --> this : volume ↑L.ker = 0
  exact (measure_eq_zero_iff_ae_notMem.1 this).mono fun x h=>norm_pos_iff.2 h
def Vs (x:Cf) := (∑i,(1.0006*(∑j∈Iio i,wu ‖x i-x j‖)+(-13*wu ‖x i-PA‖+ -6*wu ‖x i-PB‖)))+(0.532+78/3.747)
lemma st {ψ} (h:particles.IsState ψ) : St ψ := ⟨h.1.of_le (by simp),h.2.1,h.2.2.2⟩
def ph := mix (range 20) cc da (fun i=>pt (dz i))
def dph (k:Fin 3) (y:Space) := ∑j∈range 20,cc j*(G (da j) (pt (dz j)) y*(-da j*(2*(y-pt (dz j)) k)))
def Ps (x:Cf) := ∏i,ph (x i)
@[fun_prop] lemma phd {n} : ContDiff ℝ n ph := by unfold ph mix G; /-> ⊢ ContDiff ℝ n fun x => ∑ i ∈ range 20, cc i * Real.exp (-da i * ‖x - (fun i => pt (dz i)) i‖ ^ 2) -/ exact ContDiff.sum fun i _=>contDiff_const.mul (contDiff_const.mul ((contDiff_id.sub contDiff_const).norm_sq ℝ)).exp
lemma Psd {n} : ContDiff ℝ n Ps := contDiff_prod fun i _=>by fun_prop
def nu : Measure Space := volume.withDensity fun x=>ENNReal.ofReal (ph x^2)
lemma wd {E} [MeasureSpace E] {p:E→ℝ} (h:Measurable p) (f:E→ℝ) : ∫x,f x ∂(volume.withDensity fun x=>ENNReal.ofReal (p x^2))=∫x,f x*p x^2 := by
  rw [integral_withDensity_eq_integral_toReal_smul (by fun_prop) (by simp)]; /-> ⊢ ∫ (x : E), (ENNReal.ofReal (p x ^ 2)).toReal • f x = ∫ (x : E), f x * p x ^ 2 -/ simp [ENNReal.toReal_ofReal (sq_nonneg _),mul_comm]
lemma wi {E} [MeasureSpace E] {p:E→ℝ} (h:Measurable p) (f:E→ℝ) : Integrable f (volume.withDensity fun x=>ENNReal.ofReal (p x^2))↔Integrable fun x=>f x*p x^2 := by
  rw [integrable_withDensity_iff (by fun_prop) (by simp)]; /-> ⊢ Integrable (fun x => f x * (ENNReal.ofReal (p x ^ 2)).toReal) volume ↔ … -/ simp [ENNReal.toReal_ofReal (sq_nonneg _)]
lemma phm : Measurable ph := (phd (n:=1)).continuous.measurable
@[fun_prop] lemma wuc : Continuous wu := by unfold wu; /-> ⊢ Continuous fun r => ∑ k ∈ range 57, dW k * Real.exp (-dT k * r ^ 2) -/ fun_prop
lemma dct {f g:Cf→ℝ} (h:Integrable f) (c:Continuous g) (k:HasCompactSupport g) : Continuous (fun e:ℝ=>∫x,g (e•x)*f x) ∧ ∀e:ℝ,Integrable fun x=>g (e•x)*f x := by
  obtain ⟨C,b⟩:=c.bounded_above_of_compact_support k
  --> C : ℝ;  b : ∀ (x : Cf), ‖g x‖ ≤ C
  have I (e:ℝ):Integrable fun x=>g (e•x)*f x:=h.bdd_mul (Continuous.aestronglyMeasurable (by fun_prop)) (ae_of_all _ fun x=>b _)
  exact ⟨continuous_of_dominated (fun e=>(I e).1) (fun e=>ae_of_all _ fun x=>by rw [norm_mul]; exact mul_le_mul_of_nonneg_right (b _) (norm_nonneg _)) (h.norm.const_mul C) (ae_of_all _ fun x=>by fun_prop),I⟩
section
variable (H:FF)
include H
lemma pdf (x:Cf) : (∑i,(U 0 ‖x i-PA‖+U 1 ‖x i-PB‖))-(∑k∈range nk,dv k*cs k)≤∑i,∑j∈Iio i,wl ‖x i-x j‖ := by
  simp only [U,wl,←sum_add_distrib]
  --> ⊢ ∑ i, ∑ x_1 ∈ range nk, (dv x_1 * ∑ j ∈ range 55, uc 0 x_1 j * Real.exp (-ue 0 x_1 j * ‖x i - PA‖ ^ 2) + dv x_1 * ∑ j ∈ range 55, uc 1 x_1 j * Real.exp (-ue 1 x_1 j * ‖x i - PB‖ ^ 2)) - ∑ k ∈ range nk, dv k * cs k ≤ ∑ i, ∑ j < i, ∑ k ∈ range nk, ww k * Real.exp (-dt k * ‖x i - x j‖ ^ 2)
  simp only [sum_comm (t:=range nk)]
  --> ⊢ ∑ y ∈ range nk, ∑ x_1, (dv y * ∑ j ∈ range 55, uc 0 y j * Real.exp (-ue 0 y j * ‖x x_1 - PA‖ ^ 2) + dv y * ∑ j ∈ range 55, uc 1 y j * Real.exp (-ue 1 y j * ‖x x_1 - PB‖ ^ 2)) - ∑ k ∈ range nk, dv k * cs k ≤ ∑ y ∈ range nk, ∑ x_1, ∑ x_2 < x_1, ww y * Real.exp (-dt y * ‖x x_1 - x x_2‖ ^ 2)
  rw [←sum_sub_distrib]; refine sum_le_sum fun k l=>?_
  --> k : ℕ;  l : k ∈ range nk
  --> ⊢ ∑ x_1, (dv k * ∑ j ∈ range 55, uc 0 k j * Real.exp (-ue 0 k j * ‖x x_1 - PA‖ ^ 2) + dv k * ∑ j ∈ range 55, uc 1 k j * Real.exp (-ue 1 k j * ‖x x_1 - PB‖ ^ 2)) - dv k * cs k ≤ ∑ x_1, ∑ x_2 < x_1, ww k * Real.exp (-dt k * ‖x x_1 - x x_2‖ ^ 2)
  obtain ⟨v,t,b⟩:=H.a k l
  --> v : 0 < dv k;  t : 0 < dt k;  b : ∀ X ∈ range 2, ∀ j ∈ range 55, 0 < dD X k j ∧ 0 < dB X k j
  have p:∀i∈(univ:Finset (Fin 19)),0<2*dt k:=fun _ _=>by positivity
  have q:=fun j l=>(b 0 (by simp) j l).2
  --> q : ∀ j ∈ range 55, 0 < dB 0 k j
  have r:=fun j l=>(b 1 (by simp) j l).2
  --> r : ∀ j ∈ range 55, 0 < dB 1 k j
  have E:=((((mx p p (fun _=>1) (fun _=>1) x x).add (mx q q (dD 0 k) (dD 0 k) (fun _=>PA) (fun _=>PA))).add (mx r r (dD 1 k) (dD 1 k) (fun _=>PB) (fun _=>PB))).add ((mx q r (dD 0 k) (dD 1 k) (fun _=>PA) (fun _=>PB)).mul 2)).add (((mx p q (fun _=>1) (dD 0 k) x (fun _=>PA)).add (mx p r (fun _=>1) (dD 1 k) x (fun _=>PB))).mul (-2))
  have s (a b c:ℝ):0≤a*a+b*b+c*c+2*(b*c)+ -2*(a*b+a*c):=by nlinarith [sq_nonneg (a-b-c)]
  have N:=(integral_nonneg (fun _=>s _ _ _)).trans_eq E.2
  simp only [one_mul,sub_self,norm_zero,ab] at N
  rw [tri _ (fun i j=>by rw [norm_sub_rev])] at N
  have e (r):ov (2*dt k) (2*dt k) r=am (2*dt k) (2*dt k)*Real.exp (-dt k*r^2):=by unfold ov; congr 2; field_simp; /-> ⊢ -(2 * r ^ 2) = -((1 + 1) * r ^ 2) -/ ring
  have u (X j r):uc X k j*Real.exp (-ue X k j*r^2)=dD X k j*ov (2*dt k) (dB X k j) r:=mul_assoc _ _ _
  simp only [e,sub_self,norm_zero,zero_pow two_ne_zero,mul_zero,Real.exp_zero,c19,←mul_sum] at N
  simp only [u,sum_add_distrib,←mul_sum,cs,mm,ww]
  linarith [mul_nonneg v.le N]
lemma uce {X k} (h:X∈range 2) (l:k∈range nk) : ∀j∈range 55,0<uc X k j ∧ 0<ue X k j := by
  intro j m; obtain ⟨v,t,b⟩:=H.a k l; obtain ⟨c,d⟩:=b X h j m
  --> j : ℕ;  m : j ∈ range 55;  v : 0 < dv k;  t : 0 < dt k
  --> b : ∀ X ∈ range 2, ∀ j ∈ range 55, 0 < dD X k j ∧ 0 < dB X k j;  c : 0 < dD X k j;  d : 0 < dB X k j
  unfold uc ue am; /-> ⊢ 0 < dD X k j * (Real.pi / (2 * dt k + dB X k j) * √(Real.pi / (2 * dt k + dB X k j))) ∧ 0 < 2 * dt k * dB X k j / (2 * dt k + dB X k j) -/ constructor <;> positivity
lemma van {X r} (h:X∈range 2) (p:0<dR X) (l:dR X≤r) : pp X (r^2)=0 ∧ qq X (r^2)=0 := by
  have e (k) (m:k∈range 1000):max (dN X k-r^2) 0=0:=max_eq_right (by nlinarith [(H.b X h k m).2])
  unfold pp qq
  --> ⊢ ∑ k ∈ range 1000, dC X k * max (dN X k - r ^ 2) 0 ^ 2 = 0 ∧ ∑ k ∈ range 1000, dC X k * max (dN X k - r ^ 2) 0 = 0
  constructor <;> exact sum_eq_zero fun k m=>by simp [e k m]
lemma bin {X r} (h:X∈range 2) (p:0≤r) (l:r<25) : ∃i∈range 450,gr (i*250)≤r ∧ r≤gr ((i+1)*250) ∧ lo X i≤loc X r := by
  obtain ⟨i,a,b,c⟩:=fc p 112500 (by norm_num [gr]; /-> ⊢ r < 6561 / 256 -/ linarith)
  --> i : ℕ;  a : i ∈ range 112500;  b : gr i ≤ r;  c : r < gr (i + 1)
  refine ⟨i/250,by rw [mem_range] at a ⊢; omega,(grm (by omega)).trans b,c.le.trans (grm (by omega)),(H.i X h i a).trans ?_⟩
  --> ⊢ cell X i ≤ loc X r
  have g:=gr0 i
  --> g : 0 ≤ gr i
  have P (u):0≤pp X u ∧ 0≤qq X u:=by unfold pp qq; /-> ⊢ 0 ≤ ∑ k ∈ range 1000, dC X k * max (dN X k - u) 0 ^ 2 ∧ 0 ≤ ∑ k ∈ range 1000, dC X k * max (dN X k - u) 0 -/ constructor <;> exact sum_nonneg fun k m=>by have:=(H.b X h k m).1; positivity
  have M {u v:ℝ} (o:0≤u) (l:u≤v):pp X (v^2)≤pp X (u^2) ∧ qq X (v^2)≤qq X (u^2):=by unfold pp qq; /-> ⊢ ∑ k ∈ range 1000, dC X k * max (dN X k - v ^ 2) 0 ^ 2 ≤ ∑ k ∈ range 1000, dC X k * max (dN X k - u ^ 2) 0 ^ 2 ∧ ∑ k ∈ range 1000, dC X k * max (dN X k - v ^ 2) 0 ≤ ∑ k ∈ range 1000, dC X k * max (dN X k - u ^ 2) 0 -/ constructor <;> exact sum_le_sum fun k m=>by have:=(H.b X h k m).1; gcongr
  unfold cell loc
  --> ⊢ (0.499 * (3 * pp X (gr (i + 1) ^ 2) - 4 * gr (i + 1) ^ 2 * qq X (gr i ^ 2) - gr (i + 1) ^ 2 * pp X (gr i ^ 2) ^ 2) + U X (gr (i + 1)) + if i = 0 then 0 else 125e-6 / gr (i + 1) ^ 2 - Z X / gr i) ≤ 0.499 * (3 * pp X (r ^ 2) - 4 * r ^ 2 * qq X (r ^ 2) - r ^ 2 * pp X (r ^ 2) ^ 2) + U X r + (125e-6 / r ^ 2 - Z X / r)
  refine add_le_add (add_le_add ?_ ?_) ?_
  --> ⊢ 0.499 * (3 * pp X (gr (i + 1) ^ 2) - 4 * gr (i + 1) ^ 2 * qq X (gr i ^ 2) - gr (i + 1) ^ 2 * pp X (gr i ^ 2) ^ 2) ≤ 0.499 * (3 * pp X (r ^ 2) - 4 * r ^ 2 * qq X (r ^ 2) - r ^ 2 * pp X (r ^ 2) ^ 2)
  · obtain ⟨_,_⟩:=M g b; obtain ⟨_,_⟩:=M p c.le; obtain ⟨_,_⟩:=P (r^2); /-> left✝² : pp X (r ^ 2) ≤ pp X (gr i ^ 2);  right✝² : qq X (r ^ 2) ≤ qq X (gr i ^ 2);  left✝¹ : pp X (gr (i + 1) ^ 2) ≤ pp X (r ^ 2);  right✝¹ : qq X (gr (i + 1) ^ 2) ≤ qq X (r ^ 2);  left✝ : 0 ≤ pp X (r ^ 2);  right✝ : 0 ≤ qq X (r ^ 2) -/ gcongr
  --> ⊢ U X (gr (i + 1)) ≤ U X r
  · exact sum_le_sum fun k m=>mul_le_mul_of_nonneg_left (anti (uce H h m) _ _ p c.le) (H.a k m).1.le
  --> ⊢ (if i = 0 then 0 else 125e-6 / gr (i + 1) ^ 2 - Z X / gr i) ≤ 125e-6 / r ^ 2 - Z X / r
  have z:0≤Z X ∧ Z X≤13:=by unfold Z; /-> ⊢ 0 ≤ ↑(if X = 0 then 13 else 6) ∧ ↑(if X = 0 then 13 else 6) ≤ 13 -/ split_ifs <;> norm_num
  obtain ⟨z,z'⟩:=z
  --> z : 0 ≤ Z X;  z' : Z X ≤ 13
  split_ifs with e
  --> e : i = 0  ⊢ 0 ≤ 125e-6 / r ^ 2 - Z X / r
  · rcases p.eq_or_lt with rfl|p
    --> p : 0 ≤ 0;  l : 0 < 25;  b : gr i ≤ 0;  c : 0 < gr (i + 1)  ⊢ 0 ≤ 125e-6 / 0 ^ 2 - Z X / 0
    · simp
    --> p : 0 < r
    norm_num [e,gr] at c
    --> c : r < 1 / 6250000000000000000
    rw [sub_nonneg]; field_simp; /-> ⊢ Z X * r ≤ 125e-6 -/ nlinarith
  --> e : ¬i = 0  ⊢ 125e-6 / gr (i + 1) ^ 2 - Z X / gr i ≤ 125e-6 / r ^ 2 - Z X / r
  · have q:=grp (Nat.pos_of_ne_zero e); have:=q.trans_le b; /-> q : 0 < gr i;  this : 0 < r -/ gcongr
lemma two (y:Space) : ee≤loc 0 ‖y-PA‖+loc 1 ‖y-PB‖ := by
  have a:=dist_triangle_left PA PB y
  --> a : dist PA PB ≤ dist y PA + dist y PB
  have b:=dist_triangle_right y PA PB
  --> b : dist y PA ≤ dist y PB + dist PA PB
  have c:=dist_triangle y PA PB
  --> c : dist y PB ≤ dist y PA + dist PA PB
  simp only [dist_eq_norm,ab] at a b c
  --> a : 3.747 ≤ ‖y - PA‖ + ‖y - PB‖;  b : ‖y - PA‖ ≤ ‖y - PB‖ + 3.747;  c : ‖y - PB‖ ≤ ‖y - PA‖ + 3.747
  by_cases l:‖y-PA‖<25 ∧ ‖y-PB‖<25
  --> l : ‖y - PA‖ < 25 ∧ ‖y - PB‖ < 25
  · obtain ⟨i,p,_,_,_⟩:=bin H (X:=0) (by simp) (norm_nonneg _) l.1
    --> i : ℕ;  p : i ∈ range 450;  left✝¹ : gr (i * 250) ≤ ‖y - PA‖;  left✝ : ‖y - PA‖ ≤ gr ((i + 1) * 250)
    --> right✝ : lo 0 i ≤ loc 0 ‖y - PA‖
    obtain ⟨j,q,_,_,_⟩:=bin H (X:=1) (by simp) (norm_nonneg _) l.2
    --> j : ℕ;  q : j ∈ range 450;  left✝¹ : gr (j * 250) ≤ ‖y - PB‖;  left✝ : ‖y - PB‖ ≤ gr ((j + 1) * 250)
    --> right✝ : lo 1 j ≤ loc 1 ‖y - PB‖
    have:=H.j i p j q
    --> this : ee ≤ pe i j
    rw [pe,if_pos ⟨by linarith,by linarith⟩] at this; /-> this : ee ≤ lo 0 i + lo 1 j -/ linarith
  --> l : ¬(‖y - PA‖ < 25 ∧ ‖y - PB‖ < 25)
  obtain ⟨p,q,_,_,_⟩:=H.c
  --> p : 0 < dR 0;  q : 0 < dR 1;  left✝¹ : dR 0 + dR 1 < 3.747;  left✝ : ee ≤ -1;  right✝ : 0 < nm
  have T (X r) (h:X∈range 2) (p:0<dR X) (q:dR X≤20) (l:20≤r): -Z X/20≤loc X r:=by
    have v:=van H h p (q.trans l)
    --> v : pp X (r ^ 2) = 0 ∧ qq X (r ^ 2) = 0
    have u:0≤U X r:=sum_nonneg fun k m=>mul_nonneg (H.a k m).1.le (sum_nonneg fun j n=>by have:=(uce H h m j n).1; /-> k : ℕ;  m : k ∈ range nk;  j : ℕ;  n : j ∈ range 55;  this : 0 < uc X k j  ⊢ 0 ≤ uc X k j * Real.exp (-ue X k j * r ^ 2) -/ positivity)
    have z:0≤Z X:=by unfold Z; /-> ⊢ 0 ≤ ↑(if X = 0 then 13 else 6) -/ split_ifs <;> norm_num
    have:Z X/r≤Z X/20:=by gcongr
    have:0≤0.000125/r^2:=by positivity
    rw [loc,v.1,v.2]; /-> ⊢ -Z X / 20 ≤ 0.499 * (3 * 0 - 4 * r ^ 2 * 0 - r ^ 2 * 0 ^ 2) + U X r + (125e-6 / r ^ 2 - Z X / r) -/ linarith
  rw [not_and_or] at l
  --> l : ¬‖y - PA‖ < 25 ∨ ¬‖y - PB‖ < 25
  have A:=T 0 ‖y-PA‖ (by simp) p (by linarith) (by rcases l with l|l <;> linarith)
  --> A : -Z 0 / 20 ≤ loc 0 ‖y - PA‖
  have B:=T 1 ‖y-PB‖ (by simp) q (by linarith) (by rcases l with l|l <;> linarith)
  --> B : -Z 1 / 20 ≤ loc 1 ‖y - PB‖
  simp [Z] at A B; /-> A : -13 / 20 ≤ loc 0 ‖y - PA‖;  B : -6 / 20 ≤ loc 1 ‖y - PB‖ -/ linarith
lemma one {ψ} (h:St ψ) (i) : ∃f,Ex ψ f (Ti ψ i/2) ∧ ∀x:Cf,ee≤f x+(U 0 ‖x i-PA‖+U 1 ‖x i-PB‖)+(-13*(1/‖x i-PA‖)+ -6*(1/‖x i-PB‖)) := by
  have R (X A):=rad (co1 i A) (p:=pp X) ((cp X).comp ((co1 i A).1.norm_sq ℝ)) (fun u _=>dp X u)
  --> R : ∀ (X : ℕ) (A : Space) (k : Fin 3), (ContDiff ℝ 1 fun x => pp X (‖x i - A‖ ^ 2) * (x i - A).ofLp k) ∧ ∀ (x : Cf), (fderiv ℝ (fun x => pp X (‖x i - A‖ ^ 2) * (x i - A).ofLp k) x) (ev i k) = pp X (‖x i - A‖ ^ 2) + 2 * (-2 * qq X (‖x i - A‖ ^ 2)) * (x i - A).ofLp k ^ 2
  have B:=((Ex.sum univ fun k _=>ibp h ((R 0 PA k).1.add (R 1 PB k).1) (ev i k)).mul 0.499 (by norm_num)).add (((hardy h (co1 i PA)).add (hardy h (co1 i PB))).mul 0.000125 (by norm_num))
  --> B : Ex ψ (fun x => 0.499 * ∑ i_1, ((fderiv ℝ (fun x => pp 0 (‖x i - PA‖ ^ 2) * (x i - PA).ofLp i_1 + pp 1 (‖x i - PB‖ ^ 2) * (x i - PB).ofLp i_1) x) (ev i i_1) - (pp 0 (‖x i - PA‖ ^ 2) * (x i - PA).ofLp i_1 + pp 1 (‖x i - PB‖ ^ 2) * (x i - PB).ofLp i_1) ^ 2) + 125e-6 * (1 / ‖x i - PA‖ ^ 2 + 1 / ‖x i - PB‖ ^ 2)) ((0.499 * ∑ i_1, ∫ (x : Cf), (fderiv ℝ ψ x) (ev i i_1) ^ 2) + 125e-6 * (4 * Ti ψ i + 4 * Ti ψ i))
  refine ⟨_,⟨B.1,B.2.trans (by unfold Ti; linarith)⟩,fun x=>?_⟩
  --> x : Cf
  --> ⊢ ee ≤ 0.499 * ∑ i_1, ((fderiv ℝ (fun x => pp 0 (‖x i - PA‖ ^ 2) * (x i - PA).ofLp i_1 + pp 1 (‖x i - PB‖ ^ 2) * (x i - PB).ofLp i_1) x) (ev i i_1) - (pp 0 (‖x i - PA‖ ^ 2) * (x i - PA).ofLp i_1 + pp 1 (‖x i - PB‖ ^ 2) * (x i - PB).ofLp i_1) ^ 2) + 125e-6 * (1 / ‖x i - PA‖ ^ 2 + 1 / ‖x i - PB‖ ^ 2) + (U 0 ‖x i - PA‖ + U 1 ‖x i - PB‖) + …
  simp only [fun k=>fderiv_fun_add ((R 0 PA k).1.differentiable (by simp) x) ((R 1 PB k).1.differentiable (by simp) x),ContinuousLinearMap.add_apply,fun X A k=>(R X A k).2]
  --> ⊢ ee ≤ 0.499 * ∑ x_1, (pp 0 (‖x i - PA‖ ^ 2) + 2 * (-2 * qq 0 (‖x i - PA‖ ^ 2)) * (x i - PA).ofLp x_1 ^ 2 + (pp 1 (‖x i - PB‖ ^ 2) + 2 * (-2 * qq 1 (‖x i - PB‖ ^ 2)) * (x i - PB).ofLp x_1 ^ 2) - (pp 0 (‖x i - PA‖ ^ 2) * (x i - PA).ofLp x_1 + pp 1 (‖x i - PB‖ ^ 2) * (x i - PB).ofLp x_1) ^ 2) + … + (U 0 ‖x i - PA‖ + U 1 ‖x i - PB‖) + …
  have z:pp 0 (‖x i-PA‖^2)=0 ∨ pp 1 (‖x i-PB‖^2)=0:=by
    have a:=dist_triangle_left PA PB (x i)
    --> a : dist PA PB ≤ dist (x i) PA + dist (x i) PB
    simp only [dist_eq_norm,ab] at a
    --> a : 3.747 ≤ ‖x i - PA‖ + ‖x i - PB‖
    obtain ⟨p,q,_,_⟩:=H.c
    --> p : 0 < dR 0;  q : 0 < dR 1;  left✝ : dR 0 + dR 1 < 3.747;  right✝ : ee ≤ -1 ∧ 0 < nm
    by_cases l:dR 0≤‖x i-PA‖
    --> l : dR 0 ≤ ‖x i - PA‖
    · exact .inl (van H (by simp) p l).1
    --> l : ¬dR 0 ≤ ‖x i - PA‖
    · exact .inr (van H (by simp) q (by linarith)).1
  have T:=two H (x i)
  --> T : ee ≤ loc 0 ‖x i - PA‖ + loc 1 ‖x i - PB‖
  rw [loc,loc,show Z 0=13 by simp [Z],show Z 1=6 by simp [Z]] at T
  --> T : ee ≤ 0.499 * (3 * pp 0 (‖x i - PA‖ ^ 2) - 4 * ‖x i - PA‖ ^ 2 * qq 0 (‖x i - PA‖ ^ 2) - ‖x i - PA‖ ^ 2 * pp 0 (‖x i - PA‖ ^ 2) ^ 2) + U 0 ‖x i - PA‖ + (125e-6 / ‖x i - PA‖ ^ 2 - 13 / ‖x i - PA‖) + (0.499 * (3 * pp 1 (‖x i - PB‖ ^ 2) - 4 * ‖x i - PB‖ ^ 2 * qq 1 (‖x i - PB‖ ^ 2) - ‖x i - PB‖ ^ 2 * pp 1 (‖x i - PB‖ ^ 2) ^ 2) + U 1 ‖x i - PB‖ + (125e-6 / ‖x i - PB‖ ^ 2 - 6 / ‖x i - PB‖))
  refine T.trans_eq ?_
  --> ⊢ 0.499 * (3 * pp 0 (‖x i - PA‖ ^ 2) - 4 * ‖x i - PA‖ ^ 2 * qq 0 (‖x i - PA‖ ^ 2) - ‖x i - PA‖ ^ 2 * pp 0 (‖x i - PA‖ ^ 2) ^ 2) + U 0 ‖x i - PA‖ + (125e-6 / ‖x i - PA‖ ^ 2 - 13 / ‖x i - PA‖) + (0.499 * (3 * pp 1 (‖x i - PB‖ ^ 2) - 4 * ‖x i - PB‖ ^ 2 * qq 1 (‖x i - PB‖ ^ 2) - ‖x i - PB‖ ^ 2 * pp 1 (‖x i - PB‖ ^ 2) ^ 2) + U 1 ‖x i - PB‖ + (125e-6 / ‖x i - PB‖ ^ 2 - 6 / ‖x i - PB‖)) = …
  rcases z with z|z <;> rw [z] <;> simp only [ns,Fin.sum_univ_three] <;> ring
lemma lower {ψ} (h:St ψ) : LB≤particles.energy ψ := by
  choose f a b using one H h
  --> f : Fin 19 → Cf → ℝ;  a : ∀ (i : Fin 19), Ex ψ (f i) (Ti ψ i / 2)
  --> b : ∀ (i : Fin 19) (x : Cf), ee ≤ f i x + (U 0 ‖x i - PA‖ + U 1 ‖x i - PB‖) + (-13 * (1 / ‖x i - PA‖) + -6 * (1 / ‖x i - PB‖))
  have B:=(Ex.sum univ fun i _=>a i).add ⟨(en h).1,le_rfl⟩
  --> B : Ex ψ (fun x => ∑ i, f i x + particles.potential x) (∑ i, Ti ψ i / 2 + ∫ (x : Cf), particles.potential x * ψ x ^ 2)
  have:=(integral_mono_ae (exc h.n LB).1 B.1 (ae2.mono fun x p=>mul_le_mul_of_nonneg_right (by
    --> x : Cf;  p : ∀ (i j : Fin 19), j ∈ Iio i → 0 < ‖x i - x j‖
    --> ⊢ (fun x => LB) x ≤ (fun x => ∑ i, f i x + particles.potential x) x
    have A:=sum_le_sum (s:=univ) fun i _=>b i x
    --> A : ∑ i, ee ≤ ∑ i, (f i x + (U 0 ‖x i - PA‖ + U 1 ‖x i - PB‖) + (-13 * (1 / ‖x i - PA‖) + -6 * (1 / ‖x i - PB‖)))
    have C:=sum_le_sum (s:=univ) fun i _=>sum_le_sum fun j l=>kc H.f (anti fun k m=>by obtain ⟨v,t,_⟩:=H.a k m; exact ⟨by unfold ww am; positivity,t⟩) (p i j l)
    --> C : ∑ i, ∑ i_1 < i, wl ‖x i - x i_1‖ ≤ ∑ i, ∑ i_1 < i, (1 / ‖x i - x i_1‖ + 1e-3)
    have D:=pdf H x
    --> D : ∑ i, (U 0 ‖x i - PA‖ + U 1 ‖x i - PB‖) - ∑ k ∈ range nk, dv k * cs k ≤ ∑ i, ∑ j < i, wl ‖x i - x j‖
    simp only [pot,LB,sum_add_distrib,c171,c19] at A C D ⊢
    --> A : 19 * ee ≤ ∑ x_1, f x_1 x + (∑ x_1, U 0 ‖x x_1 - PA‖ + ∑ x_1, U 1 ‖x x_1 - PB‖) + (∑ x_1, -13 * (1 / ‖x x_1 - PA‖) + ∑ x_1, -6 * (1 / ‖x x_1 - PB‖))
    --> C : ∑ i, ∑ i_1 < i, wl ‖x i - x i_1‖ ≤ ∑ x_1, ∑ x_2 < x_1, 1 / ‖x x_1 - x x_2‖ + 171 * 1e-3
    --> D : ∑ x_1, U 0 ‖x x_1 - PA‖ + ∑ x_1, U 1 ‖x x_1 - PB‖ - ∑ k ∈ range nk, dv k * cs k ≤ ∑ i, ∑ j < i, wl ‖x i - x j‖
    --> ⊢ 19 * ee - ∑ k ∈ range nk, dv k * cs k - 0.171 + 78 / 3.747 ≤ ∑ i, f i x + (∑ x_1, ∑ j < x_1, 1 / ‖x x_1 - x j‖ + (∑ x_1, -13 * (1 / ‖x x_1 - PA‖) + ∑ x_1, -6 * (1 / ‖x x_1 - PB‖)) + 78 / 3.747)
    linarith) (sq_nonneg _))).trans B.2
  --> this : ∫ (x : Cf), (fun x => LB) x * ψ x ^ 2 ≤ ∑ i, Ti ψ i / 2 + ∫ (x : Cf), particles.potential x * ψ x ^ 2
  rw [integral_const_mul,h.n,←sum_div] at this
  --> this : LB * 1 ≤ (∑ i, Ti ψ i) / 2 + ∫ (x : Cf), particles.potential x * ψ x ^ 2
  linarith [(en h).2]
lemma ku {r:ℝ} (p:0<r) : 1/r≤1.0006*wu r+0.000003*(1/r^2)+0.001 := by
  have w:0≤wu r:=sum_nonneg fun k m=>by have:=(H.d k m).1; /-> k : ℕ;  m : k ∈ range 57;  this : 0 < dW k  ⊢ 0 ≤ dW k * Real.exp (-dT k * r ^ 2) -/ positivity
  rw [mul_one_div]
  --> ⊢ 1 / r ≤ 1.0006 * wu r + 3e-6 / r ^ 2 + 1e-3
  by_cases l:r<gr 500000
  --> l : r < gr 500000
  · obtain ⟨i,a,b,c⟩:=fc p.le _ l
    --> i : ℕ;  a : i ∈ range 500000;  b : gr i ≤ r;  c : r < gr (i + 1)
    by_cases s:i<2000
    --> s : i < 2000
    · have:=c.trans_le (grm (j:=2000) s); norm_num [gr] at this
      --> this : r < 1 / 390625
      have:1/r≤0.000003/r^2:=by field_simp; /-> ⊢ r ≤ 3e-6 -/ linarith
      linarith
    --> s : ¬i < 2000
    refine (one_div_le_one_div_of_le (grp (by omega)) b).trans (((H.h i a).resolve_left s).trans ?_)
    --> ⊢ 1.0006 * wu (gr (i + 1)) + 3e-6 / gr (i + 1) ^ 2 + 1e-3 ≤ 1.0006 * wu r + 3e-6 / r ^ 2 + 1e-3
    have:wu (gr (i+1))≤wu r:=anti H.d _ _ p.le c.le
    gcongr
  --> l : ¬r < gr 500000
  · norm_num [gr] at l
    --> l : 10000 ≤ r
    have:0≤0.000003/r^2:=by positivity
    linarith [one_div_le_one_div_of_le (by norm_num) l]
lemma up1 {ψ} (s:particles.IsState ψ) : quantity≤0.500216*(∑i,Ti ψ i)+∫x,Vs x*ψ x^2 := by
  have h:=st s
  --> h : St ψ
  have q:quantity≤particles.energy ψ:=csInf_le ⟨LB,by rintro _ ⟨f,a,rfl⟩; exact lower H (st a)⟩ ⟨ψ,s,rfl⟩
  have B:=((Ex.sum univ fun i _=>Ex.sum (Iio i) fun j l=>hardy h (co2 l)).mul 0.000003 (by norm_num)).add ⟨h.i (f:=Vs) (by unfold Vs; fun_prop),le_rfl⟩
  --> B : Ex ψ (fun x => 3e-6 * ∑ i, ∑ i_1 < i, 1 / ‖x i - x i_1‖ ^ 2 + Vs x) (3e-6 * ∑ i, ∑ i_1 < i, 4 * Ti ψ i + ∫ (x : Cf), Vs x * ψ x ^ 2)
  have C:=(integral_mono_ae (en h).1 B.1 (by
    --> ⊢ (fun x => particles.potential x * ψ x ^ 2) ≤ᵐ[volume] fun x => (fun x => 3e-6 * ∑ i, ∑ i_1 < i, 1 / ‖x i - x i_1‖ ^ 2 + Vs x) x * ψ x ^ 2
    filter_upwards [ae2,ae_all_iff.2 (ae1 · PA),ae_all_iff.2 (ae1 · PB)] with x p a b
    --> x : Fin 19 → Space;  p : ∀ (i j : Fin 19), j ∈ Iio i → 0 < ‖x i - x j‖
    --> a : ∀ (i : Fin 19), 0 < ‖x i - PA‖;  b : ∀ (i : Fin 19), 0 < ‖x i - PB‖
    --> ⊢ particles.potential x * ψ x ^ 2 ≤ (3e-6 * ∑ i, ∑ i_1 < i, 1 / ‖x i - x i_1‖ ^ 2 + Vs x) * ψ x ^ 2
    refine mul_le_mul_of_nonneg_right ?_ (sq_nonneg _)
    --> ⊢ particles.potential x ≤ 3e-6 * ∑ i, ∑ i_1 < i, 1 / ‖x i - x i_1‖ ^ 2 + Vs x
    have A:=sum_le_sum (s:=univ) fun i _=>kc H.g (anti H.d) (a i)
    --> A : ∑ i, wu ‖x i - PA‖ ≤ ∑ i, (1 / ‖x i - PA‖ + 1e-3)
    have D:=sum_le_sum (s:=univ) fun i _=>kc H.g (anti H.d) (b i)
    --> D : ∑ i, wu ‖x i - PB‖ ≤ ∑ i, (1 / ‖x i - PB‖ + 1e-3)
    have C:=sum_le_sum (s:=univ) fun i _=>sum_le_sum fun j l=>ku H (p i j l)
    --> C : ∑ i, ∑ i_1 < i, 1 / ‖x i - x i_1‖ ≤ ∑ i, ∑ i_1 < i, (1.0006 * wu ‖x i - x i_1‖ + 3e-6 * (1 / ‖x i - x i_1‖ ^ 2) + 1e-3)
    simp only [pot,Vs,sum_add_distrib,c171,c19,←mul_sum] at A C D ⊢
    --> A : ∑ i, wu ‖x i - PA‖ ≤ ∑ x_1, 1 / ‖x x_1 - PA‖ + 19 * 1e-3
    --> C : ∑ i, ∑ i_1 < i, 1 / ‖x i - x i_1‖ ≤ 1.0006 * ∑ i, ∑ i_1 < i, wu ‖x i - x i_1‖ + 3e-6 * ∑ i, ∑ i_1 < i, 1 / ‖x i - x i_1‖ ^ 2 + 171 * 1e-3
    --> D : ∑ i, wu ‖x i - PB‖ ≤ ∑ x_1, 1 / ‖x x_1 - PB‖ + 19 * 1e-3
    --> ⊢ ∑ x_1, ∑ j < x_1, 1 / ‖x x_1 - x j‖ + (-13 * ∑ i, 1 / ‖x i - PA‖ + -6 * ∑ i, 1 / ‖x i - PB‖) + 78 / 3.747 ≤ … + (1.0006 * ∑ i, ∑ j < i, wu ‖x i - x j‖ + (-13 * ∑ i, wu ‖x i - PA‖ + -6 * ∑ i, wu ‖x i - PB‖) + (0.532 + 78 / 3.747))
    linarith)).trans B.2
  --> C : ∫ (x : Fin 19 → Space), particles.potential x * ψ x ^ 2 ≤ 3e-6 * ∑ i, ∑ i_1 < i, 4 * Ti ψ i + ∫ (x : Cf), Vs x * ψ x ^ 2
  have:∑i,∑_j∈Iio i,4*Ti ψ i≤72*∑i,Ti ψ i:=by
    rw [mul_sum]; refine sum_le_sum fun i _=>?_
    --> i : Fin 19;  x✝ : i ∈ univ  ⊢ ∑ _j < i, 4 * Ti ψ i ≤ 72 * Ti ψ i
    have:0≤Ti ψ i:=by unfold Ti; /-> ⊢ 0 ≤ ∑ k, ∫ (x : Cf), (fderiv ℝ ψ x) (ev i k) ^ 2 -/ positivity
    have:(i.val:ℝ)≤18:=by exact_mod_cast i.is_le
    simp; /-> ⊢ ↑↑i * (4 * Ti ψ i) ≤ 72 * Ti ψ i -/ nlinarith
  linarith [(en h).2]
lemma up2 {f:Cf→ℝ} (d:ContDiff ℝ (⊤:ℕ∞) f) (c:HasCompactSupport f) (s:∀(e:Equiv.Perm (Fin 19)) x,f (x∘e)=f x) (p:0<∫x,f x^2) : quantity≤(0.500216*(∑i,Ti f i)+∫x,Vs x*f x^2)/∫x,f x^2 := by
  obtain ⟨a,e⟩:∃a:ℝ,a^2=(∫x,f x^2)⁻¹:=⟨_,Real.sq_sqrt (by positivity)⟩
  have l (i:Fin 19):(![0,0,0,0,0,0,0,0,0,0,0,0,0,0,0,0,0,0,0]:Fin 19→ℕ) i∈[0]:=by revert i; /-> ⊢ ∀ (i : Fin 19), ![0, 0, 0, 0, 0, 0, 0, 0, 0, 0, 0, 0, 0, 0, 0, 0, 0, 0, 0] i ∈ [0] -/ decide
  refine (up1 H (ψ:=fun x=>a*f x) ⟨contDiff_const.mul d,c.mul_left,fun i j _ _ x=>by rw [if_pos (l i)]; simp only [s],by simp only [mul_pow,integral_const_mul,e]; field_simp⟩).trans_eq ?_
  --> ⊢ 0.500216 * ∑ i, Ti (fun x => a * f x) i + ∫ (x : Cf), Vs x * (a * f x) ^ 2 = …
  simp only [Ti,fun x=>fderiv_const_mul (d.differentiable (by simp) x) a,ContinuousLinearMap.smul_apply,smul_eq_mul,mul_pow,mul_left_comm (Vs _),integral_const_mul,←mul_sum,e]; /-> ⊢ 0.500216 * ((∫ (x : Cf), f x ^ 2)⁻¹ * ∑ i, ∑ i_1, ∫ (a : Cf), (fderiv ℝ f a) (ev i i_1) ^ 2) + (∫ (x : Cf), f x ^ 2)⁻¹ * ∫ (a : Cf), Vs a * f a ^ 2 = ((0.500216 * ∑ i, ∑ k, ∫ (x : Cf), (fderiv ℝ f x) (ev i k) ^ 2) + ∫ (x : Cf), Vs x * f x ^ 2) / ∫ (x : Cf), f x ^ 2 -/ ring
lemma php (x) : 0<ph x := by unfold ph mix G; /-> ⊢ 0 < ∑ i ∈ range 20, cc i * Real.exp (-da i * ‖x - (fun i => pt (dz i)) i‖ ^ 2) -/ exact sum_pos (fun i l=>mul_pos (H.e i l).1 (Real.exp_pos _)) (by simp)
lemma ap : ∀i∈range 20,0<da i := fun i l=>(H.e i l).2
lemma phn : ∫x,ph x^2=1 := by
  have e (x):ph x=mix (range 20) dcu da (fun i=>pt (dz i)) x/√nm:=by simp only [ph,mix,cc,sum_div,div_mul_eq_mul_div]
  have p:=H.c.2.2.2.2
  --> p : 0 < nm
  simp only [e,div_pow,Real.sq_sqrt p.le,integral_div]
  --> ⊢ (∫ (a : Space), mix (range 20) dcu da (fun i => pt (dz i)) a ^ 2) / nm = 1
  simp only [sq]; rw [(mx (ap H) (ap H) _ _ _ _).2,div_eq_one_iff_eq p.ne']
  --> ⊢ ∑ i ∈ range 20, ∑ j ∈ range 20, dcu i * dcu j * ov (da i) (da j) ‖pt (dz i) - pt (dz j)‖ = nm
  simp only [nm,ov,pd,sq_abs]
lemma Psn : ∫x,Ps x^2=1 := by
  simp only [Ps,←Finset.prod_pow]; rw [integral_fintype_prod_volume_eq_prod (fun _ x=>ph x^2)]; /-> ⊢ ∏ i, ∫ (x : Space), ph x ^ 2 = 1 -/ simp [phn H]
lemma nua {s} (m:MeasurableSet s) : nu s=ENNReal.ofReal (∫x in s,ph x^2) := by
  rw [nu,withDensity_apply _ m,ofReal_integral_eq_lintegral_ofReal (integrable_of_integral_eq_one (phn H)).restrict (ae_of_all _ fun _=>sq_nonneg _)]
lemma nup : IsProbabilityMeasure nu := ⟨by simp [nua H .univ,phn H]⟩
lemma tr {E} [MeasurableSpace E] {μ:Measure E} {g:Cf→E} (m:MeasurePreserving g (Measure.pi fun _=>nu) μ) {f:E→ℝ} (I:Integrable f μ) : Ex Ps (fun x=>f (g x)) (∫x,f x ∂μ) := by
  have:=nup H
  --> this : IsProbabilityMeasure nu
  have e:(Measure.pi fun _=>nu)=volume.withDensity fun x=>ENNReal.ofReal (Ps x^2):=Measure.pi_eq fun s m=>by
    --> s : Fin 19 → Set Space;  m : ∀ (i : Fin 19), MeasurableSet (s i)
    --> ⊢ (volume.withDensity fun x => ENNReal.ofReal (Ps x ^ 2)) (Set.univ.pi s) = ∏ i, nu (s i)
    rw [withDensity_apply _ (.univ_pi m),←ofReal_integral_eq_lintegral_ofReal (integrable_of_integral_eq_one (Psn H)).restrict (ae_of_all _ fun _=>sq_nonneg _),volume_pi,Measure.restrict_pi_pi]
    --> ⊢ ENNReal.ofReal (∫ (x : Cf), Ps x ^ 2 ∂Measure.pi fun i => volume.restrict (s i)) = ∏ i, nu (s i)
    simp only [Ps,←Finset.prod_pow,nua H (m _)]
    --> ⊢ ENNReal.ofReal (∫ (x : Cf), ∏ x_1, ph (x x_1) ^ 2 ∂…) = ∏ x, ENNReal.ofReal (∫ (x : Space) in s x, ph x ^ 2)
    rw [integral_fintype_prod_eq_prod (fun _ x=>ph x^2),ENNReal.ofReal_prod_of_nonneg fun _ _=>by positivity]
  --> e : (Measure.pi fun x => nu) = volume.withDensity fun x => ENNReal.ofReal (Ps x ^ 2)
  have M:=(Psd (n:=1)).continuous.measurable
  --> M : Measurable Ps
  rw [e] at m
  --> m : MeasurePreserving g (volume.withDensity fun x => ENNReal.ofReal (Ps x ^ 2)) μ
  refine ⟨(wi M _).1 (m.integrable_comp_of_integrable I),?_⟩
  --> ⊢ ∫ (x : Cf), (fun x => f (g x)) x * Ps x ^ 2 ≤ ∫ (x : E), f x ∂μ
  rw [←m.map_eq] at I ⊢
  --> I : Integrable f (Measure.map g (volume.withDensity fun x => ENNReal.ofReal (Ps x ^ 2)))
  --> ⊢ … ≤ ∫ (x : E), f x ∂Measure.map g (volume.withDensity fun x => ENNReal.ofReal (Ps x ^ 2))
  rw [integral_map m.aemeasurable I.1,wd M]
lemma tr1 {f:Space→ℝ} {a} (h:HI (fun x=>f x*ph x^2) a) (i) : Ex Ps (fun x=>f (x i)) a := by
  have:=nup H
  --> this : IsProbabilityMeasure nu
  have:=tr H (measurePreserving_eval (fun _=>nu) i) ((wi phm f).2 h.1)
  --> this : Ex Ps (fun x => f (Function.eval i x)) (∫ (x : Space), f x ∂nu)
  rwa [nu,wd phm,h.2] at this
lemma rap : ∀i∈range 400,0<ra i := fun i l=>add_pos (ap H _ (by rw [mem_range] at *; omega)) (ap H _ (by rw [mem_range]; /-> ⊢ i % 20 < 20 -/ omega))
lemma rho (x) : ph x^2=mix (range 400) rc ra (fun i=>pt (rz i)) x := by
  unfold ph mix; rw [sq,sum_mul_sum,←sum_product']; symm
  --> ⊢ ∑ i ∈ range 400, rc i * G (ra i) ((fun i => pt (rz i)) i) x = ∑ x_1 ∈ range 20 ×ˢ range 20, cc x_1.1 * G (da x_1.1) ((fun i => pt (dz i)) x_1.1) x * (cc x_1.2 * G (da x_1.2) ((fun i => pt (dz i)) x_1.2) x)
  refine sum_nbij' (fun i=>(i/20,i%20)) (fun p=>p.1*20+p.2) ?_ ?_ ?_ ?_ fun i l=>?_
  --> ⊢ ∀ a ∈ range 400, (a / 20, a % 20) ∈ range 20 ×ˢ range 20
  iterate 4 (intro a; simp only [mem_product,mem_range,Prod.ext_iff]; omega)
  --> i : ℕ;  l : i ∈ range 400
  --> ⊢ … = cc (i / 20, i % 20).1 * G (da (i / 20, i % 20).1) ((fun i => pt (dz i)) (i / 20, i % 20).1) x * (cc (i / 20, i % 20).2 * G (da (i / 20, i % 20).2) ((fun i => pt (dz i)) (i / 20, i % 20).2) x)
  dsimp only
  --> ⊢ rc i * G (ra i) (pt (rz i)) x = cc (i / 20) * G (da (i / 20)) (pt (dz (i / 20))) x * (cc (i % 20) * G (da (i % 20)) (pt (dz (i % 20))) x)
  rw [mul_mul_mul_comm,gp (rap H i l),pd,sq_abs,←mul_assoc]
  --> ⊢ rc i * G (ra i) (pt (rz i)) x = cc (i / 20) * cc (i % 20) * Real.exp (-(da (i / 20) * da (i % 20) / (da (i / 20) + da (i % 20))) * (dz (i / 20) - dz (i % 20)) ^ 2) * G (da (i / 20) + da (i % 20)) ((da (i / 20) + da (i % 20))⁻¹ • (da (i / 20) • pt (dz (i / 20)) + da (i % 20) • pt (dz (i % 20)))) x
  congr 2
  --> ⊢ pt (rz i) = (da (i / 20) + da (i % 20))⁻¹ • (da (i / 20) • pt (dz (i / 20)) + da (i % 20) • pt (dz (i % 20)))
  ext k; /-> k : Fin 3  ⊢ (pt (rz i)).ofLp k = ((da (i / 20) + da (i % 20))⁻¹ • …).ofLp k -/ fin_cases k <;> simp [pt,rz,ra] <;> ring
lemma atr (z) : HI (fun x=>wu ‖x-pt z‖*ph x^2) (att z) := by
  convert mx (rap H) (fun k l=>(H.d k l).2) rc dW (fun i=>pt (rz i)) (fun _=>pt z) using 1
  --> ⊢ (fun x => wu ‖x - pt z‖ * ph x ^ 2) = fun x => mix (range 400) rc ra (fun i => pt (rz i)) x * mix (range 57) dW dT (fun x => pt z) x
  · ext x; rw [rho H,mul_comm]; /-> x : Space  ⊢ … * wu ‖x - pt z‖ = mix (range 400) rc ra (fun i => pt (rz i)) x * … -/ rfl
  --> ⊢ att z = ∑ i ∈ range 400, ∑ j ∈ range 57, rc i * dW j * ov (ra i) (dT j) ‖pt (rz i) - pt z‖
  · simp only [att,ov,pd,sq_abs]
lemma rp {i j:Fin 19} (l:j∈Iio i) : Ex Ps (fun x=>wu ‖x i-x j‖) rep := by
  have:=nup H
  --> this : IsProbabilityMeasure nu
  have m:MeasurePreserving (fun x:Cf=>(x i,x j)) (Measure.pi fun _=>nu) (nu.prod nu):=⟨by fun_prop,by
    --> ⊢ Measure.map (fun x => (x i, x j)) (Measure.pi fun x => nu) = nu.prod nu
    have A:=(ProbabilityTheory.iIndepFun_pi (μ:=fun _:Fin 19=>nu) (X:=fun _ x=>x) fun _=>aemeasurable_id).indepFun (mem_Iio.1 l).ne'
    --> A : ProbabilityTheory.IndepFun (fun ω => ω i) (fun ω => ω j) (Measure.pi fun x => nu)
    rw [(ProbabilityTheory.indepFun_iff_map_prod_eq_prod_map_map (measurable_pi_apply i).aemeasurable (measurable_pi_apply j).aemeasurable).1 A]
    --> ⊢ (Measure.map (fun f => f i) (Measure.pi fun x => nu)).prod (Measure.map (fun f => f j) (Measure.pi fun x => nu)) = nu.prod nu
    congr 1 <;> exact (measurePreserving_eval (fun _:Fin 19=>nu) _).map_eq⟩
  --> m : MeasurePreserving (fun x => (x i, x j)) (Measure.pi fun x => nu) (nu.prod nu)
  have I:Integrable (fun p:Space×Space=>wu ‖p.1-p.2‖) (nu.prod nu):=(integrable_const (wu 0)).mono' (Continuous.aestronglyMeasurable (by fun_prop)) (ae_of_all _ fun p=>by
    --> p : Space × Space  ⊢ ‖wu ‖p.1 - p.2‖‖ ≤ wu 0
    unfold wu; rw [Real.norm_of_nonneg (sum_nonneg fun k m=>by have:=(H.d k m).1; positivity)]; /-> ⊢ ∑ i ∈ range 57, dW i * Real.exp (-dT i * ‖p.1 - p.2‖ ^ 2) ≤ ∑ k ∈ range 57, dW k * Real.exp (-dT k * 0 ^ 2) -/ exact anti H.d _ _ le_rfl (norm_nonneg _))
  refine ⟨(tr H m I).1,(tr H m I).2.trans_eq ?_⟩
  --> ⊢ ∫ (x : Space × Space), wu ‖x.1 - x.2‖ ∂nu.prod nu = rep
  have B:=(mx (rap H) (t:=range 400×ˢrange 57) (b:=fun p=>ra p.1*dT p.2/(ra p.1+dT p.2)) (fun p l=>by have:=rap H _ (mem_product.1 l).1; have:=(H.d _ (mem_product.1 l).2).2; positivity) rc (fun p=>rc p.1*dW p.2*am (ra p.1) (dT p.2)) (fun i=>pt (rz i)) (fun p=>pt (rz p.1))).2
  --> B : ∫ (x : Space), (fun x => mix (range 400) rc ra (fun i => pt (rz i)) x * mix (range 400 ×ˢ range 57) (fun p => rc p.1 * dW p.2 * am (ra p.1) (dT p.2)) (fun p => ra p.1 * dT p.2 / (ra p.1 + dT p.2)) (fun p => pt (rz p.1)) x) x = ∑ i ∈ range 400, ∑ j ∈ range 400 ×ˢ range 57, rc i * (rc j.1 * dW j.2 * am (ra j.1) (dT j.2)) * ov (ra i) (ra j.1 * dT j.2 / (ra j.1 + dT j.2)) ‖pt (rz i) - pt (rz j.1)‖
  rw [integral_prod_symm _ I]; simp only [nu,wd phm]
  --> ⊢ ∫ (x : Space), (∫ (x_1 : Space), wu ‖x_1 - x‖ * ph x_1 ^ 2) * ph x ^ 2 = rep
  refine (integral_congr_ae (ae_of_all _ fun y=>?_)).trans (B.trans (by simp only [rep,sum_product,ov,pd,sq_abs]))
  --> y : Space
  --> ⊢ (∫ (x : Space), wu ‖x - y‖ * ph x ^ 2) * ph y ^ 2 = mix (range 400) rc ra (fun i => pt (rz i)) y * mix (range 400 ×ˢ range 57) (fun p => rc p.1 * dW p.2 * am (ra p.1) (dT p.2)) (fun p => ra p.1 * dT p.2 / (ra p.1 + dT p.2)) (fun p => pt (rz p.1)) y
  have C:=(mx (rap H) (fun k l=>(H.d k l).2) rc dW (fun i=>pt (rz i)) (fun _=>y)).2
  --> C : ∫ (x : Space), (fun x => mix (range 400) rc ra (fun i => pt (rz i)) x * mix (range 57) dW dT (fun x => y) x) x = ∑ i ∈ range 400, ∑ j ∈ range 57, rc i * dW j * ov (ra i) (dT j) ‖pt (rz i) - y‖
  have e (x):wu ‖x-y‖=mix (range 57) dW dT (fun _=>y) x:=rfl
  --> e : ∀ (x : Space), wu ‖x - y‖ = mix (range 57) dW dT (fun x => y) x
  simp only [mul_comm _ (ph _^2)]
  --> ⊢ ph y ^ 2 * ∫ (x : Space), ph x ^ 2 * wu ‖x - y‖ = …
  simp only [rho H,e,C]
  --> ⊢ … * ∑ i ∈ range 400, ∑ j ∈ range 57, rc i * dW j * ov (ra i) (dT j) ‖pt (rz i) - y‖ = mix (range 400) rc ra (fun i => pt (rz i)) y * …
  simp only [mix,sum_product,ov,G,norm_sub_rev y,mul_assoc]
lemma dPs (x i k) : fderiv ℝ Ps x (ev i k)=dph k (x i)/ph (x i)*Ps x := by
  have A:=ld Psd x (ev i k)
  --> A : HasDerivAt (fun t => Ps (x + t • ev i k)) ((fderiv ℝ Ps x) (ev i k)) 0
  have B:=(HasDerivAt.fun_sum (u:=range 20) fun j _=>((dn (x i-pt (dz j)) k).const_mul (-da j)).exp.const_mul (cc j)).mul_const (∏j∈univ.erase i,ph (x j))
  --> B : HasDerivAt (fun y => (∑ i_1 ∈ range 20, cc i_1 * Real.exp (-da i_1 * ‖x i - pt (dz i_1) + y • EuclideanSpace.single k 1‖ ^ 2)) * ∏ j ∈ univ.erase i, ph (x j)) ((∑ i_1 ∈ range 20, cc i_1 * (Real.exp (-da i_1 * ‖x i - pt (dz i_1) + 0 • EuclideanSpace.single k 1‖ ^ 2) * (-da i_1 * (2 * (x i - pt (dz i_1)).ofLp k)))) * ∏ j ∈ univ.erase i, ph (x j)) 0
  rw [A.unique (B.congr_of_eventuallyEq (.of_forall fun t=>by
    --> t : ℝ
    --> ⊢ (fun t => Ps (x + t • ev i k)) t = (fun y => (∑ i_1 ∈ range 20, cc i_1 * Real.exp (-da i_1 * ‖x i - pt (dz i_1) + y • EuclideanSpace.single k 1‖ ^ 2)) * ∏ j ∈ univ.erase i, ph (x j)) t
    dsimp only [Ps]; rw [←mul_prod_erase _ _ (mem_univ i)]
    --> ⊢ ph ((x + t • ev i k) i) * ∏ x_1 ∈ univ.erase i, ph ((x + t • ev i k) x_1) = (∑ i_1 ∈ range 20, cc i_1 * Real.exp (-da i_1 * ‖x i - pt (dz i_1) + t • EuclideanSpace.single k 1‖ ^ 2)) * ∏ j ∈ univ.erase i, ph (x j)
    refine congrArg₂ _ ?_ (prod_congr rfl fun j l=>by simp [ev,ne_of_mem_erase l])
    --> ⊢ ph ((x + t • ev i k) i) = ∑ i_1 ∈ range 20, …
    simp [ph,mix,G,ev,add_sub_right_comm]))]
  --> ⊢ (∑ i_1 ∈ range 20, cc i_1 * (Real.exp (-da i_1 * ‖x i - pt (dz i_1) + 0 • EuclideanSpace.single k 1‖ ^ 2) * (-da i_1 * (2 * (x i - pt (dz i_1)).ofLp k)))) * ∏ j ∈ univ.erase i, ph (x j) = dph k (x i) / ph (x i) * Ps x
  rw [Ps,←mul_prod_erase _ _ (mem_univ i),←mul_assoc,div_mul_cancel₀ _ (php H _).ne']
  --> ⊢ … = dph k (x i) * ∏ x_1 ∈ univ.erase i, ph (x x_1)
  simp only [zero_smul,add_zero,dph,G]
lemma kin (i) : (∀k,Integrable fun x=>fderiv ℝ Ps x (ev i k)^2) ∧ Ti Ps i≤40000*(kk 0.9999-kk 1) := by
  let M (s:ℝ):=mix (range 20) cc (fun j=>s*da j) (fun j=>pt (dz j))
  let N:=mix (range 20) (fun j=>cc j*da j) da (fun j=>pt (dz j))
  have A (s) (p:0<s):HI (fun x=>M s x*N x) (kk s):=by
    simpa only [kk,ov,pd,sq_abs] using mx (fun j l=>mul_pos p (ap H j l)) (ap H) cc (fun j=>cc j*da j) (fun j=>pt (dz j)) (fun j=>pt (dz j))
  let f (x):=40000*(M 0.9999 x*N x+ -1*(M 1 x*N x))
  have b (y):∑k,dph k y^2≤f y:=by
    have n:∀j∈range 20,0≤cc j*da j*G (da j) (pt (dz j)) y:=fun j l=>by obtain ⟨_,_⟩:=H.e j l; unfold G; /-> j : ℕ;  l : j ∈ range 20;  left✝ : 0 < cc j;  right✝ : 0 < da j  ⊢ 0 ≤ cc j * da j * Real.exp (-da j * ‖y - pt (dz j)‖ ^ 2) -/ positivity
    have c (k):dph k y^2≤(∑j∈range 20,cc j*da j*G (da j) (pt (dz j)) y*(4*(y-pt (dz j)) k^2))*N y:=
      sum_sq_le_sum_mul_sum_of_sq_le_mul _ (fun j l=>mul_nonneg (n j l) (by positivity)) n (fun j _=>le_of_eq (by ring))
    refine (sum_le_sum fun k _=>c k).trans ?_
    --> ⊢ ∑ i, (∑ j ∈ range 20, cc j * da j * G (da j) (pt (dz j)) y * (4 * (y - pt (dz j)).ofLp i ^ 2)) * N y ≤ f y
    rw [←sum_mul,sum_comm,show f y=40000*(M 0.9999 y-M 1 y)*N y by simp only [f]; /-> ⊢ 40000 * (M 0.9999 y * N y + -1 * (M 1 y * N y)) = 40000 * (M 0.9999 y - M 1 y) * N y -/ ring]
    --> ⊢ (∑ y_1 ∈ range 20, ∑ x, cc y_1 * da y_1 * G (da y_1) (pt (dz y_1)) y * (4 * (y - pt (dz y_1)).ofLp x ^ 2)) * N y ≤ 40000 * (M 0.9999 y - M 1 y) * N y
    refine mul_le_mul_of_nonneg_right ?_ (sum_nonneg n)
    --> ⊢ ∑ y_1 ∈ range 20, … ≤ 40000 * (M 0.9999 y - M 1 y)
    simp only [←mul_sum,←ns,M,mix,one_mul]; rw [←sum_sub_distrib,mul_sum]
    --> ⊢ ∑ x ∈ range 20, cc x * da x * G (da x) (pt (dz x)) y * (4 * ‖y - pt (dz x)‖ ^ 2) ≤ ∑ i ∈ range 20, 40000 * (cc i * G (0.9999 * da i) (pt (dz i)) y - cc i * G (da i) (pt (dz i)) y)
    refine sum_le_sum fun j l=>?_
    --> j : ℕ;  l : j ∈ range 20
    --> ⊢ cc j * da j * G (da j) (pt (dz j)) y * (4 * ‖y - pt (dz j)‖ ^ 2) ≤ 40000 * (cc j * G (0.9999 * da j) (pt (dz j)) y - cc j * G (da j) (pt (dz j)) y)
    rw [show G (0.9999*da j) (pt (dz j)) y=G (da j) (pt (dz j)) y*Real.exp (da j*‖y-pt (dz j)‖^2/10000) by simp only [G,←Real.exp_add]; congr 1; /-> ⊢ -(0.9999 * da j) * ‖y - pt (dz j)‖ ^ 2 = -da j * ‖y - pt (dz j)‖ ^ 2 + da j * ‖y - pt (dz j)‖ ^ 2 / 10000 -/ ring]
    --> ⊢ … ≤ 40000 * (cc j * (G (da j) (pt (dz j)) y * Real.exp (da j * ‖y - pt (dz j)‖ ^ 2 / 10000)) - cc j * G (da j) (pt (dz j)) y)
    have p:0<cc j*G (da j) (pt (dz j)) y:=mul_pos (H.e j l).1 (Real.exp_pos _)
    linarith [mul_le_mul_of_nonneg_left (Real.add_one_le_exp (da j*‖y-pt (dz j)‖^2/10000)) p.le]
  have B:=tr1 H (f:=fun x=>f x/ph x^2) (a:=40000*(kk 0.9999+ -1*kk 1)) (by
    --> ⊢ HI (fun x => f x / ph x ^ 2 * ph x ^ 2) (40000 * (kk 0.9999 + -1 * kk 1))
    simp only [fun x=>div_mul_cancel₀ (f x) (pow_pos (php H x) 2).ne']
    --> ⊢ HI (fun x => f x) (40000 * (kk 0.9999 + -1 * kk 1))
    exact ((A _ (by norm_num)).add ((A 1 one_pos).mul _)).mul _) i
  --> B : Ex Ps (fun x => f (x i) / ph (x i) ^ 2) (40000 * (kk 0.9999 + -1 * kk 1))
  have C (x):∑k,fderiv ℝ Ps x (ev i k)^2≤f (x i)/ph (x i)^2*Ps x^2:=by
    simp only [dPs H,mul_pow,div_pow,←sum_mul,←sum_div]; have:=b (x i); /-> this : ∑ k, dph k (x i) ^ 2 ≤ f (x i)  ⊢ (∑ i_1, dph i_1 (x i) ^ 2) / ph (x i) ^ 2 * Ps x ^ 2 ≤ f (x i) / ph (x i) ^ 2 * Ps x ^ 2 -/ gcongr
  have I (k):Integrable fun x=>fderiv ℝ Ps x (ev i k)^2:=B.1.mono' ((cd Psd _).pow 2).aestronglyMeasurable (ae_of_all _ fun x=>by
    --> k : Fin 3;  x : Cf  ⊢ ‖(fderiv ℝ Ps x) (ev i k) ^ 2‖ ≤ (fun x => f (x i) / ph (x i) ^ 2) x * Ps x ^ 2
    rw [Real.norm_of_nonneg (sq_nonneg _)]; /-> ⊢ (fderiv ℝ Ps x) (ev i k) ^ 2 ≤ (fun x => f (x i) / ph (x i) ^ 2) x * Ps x ^ 2 -/ exact (single_le_sum (f:=fun k=>fderiv ℝ Ps x (ev i k)^2) (fun _ _=>sq_nonneg _) (mem_univ k)).trans (C x))
  refine ⟨I,?_⟩
  --> ⊢ Ti Ps i ≤ 40000 * (kk 0.9999 - kk 1)
  rw [Ti,←integral_finset_sum _ fun k _=>I k]
  --> ⊢ ∫ (a : Cf), ∑ i_1, (fderiv ℝ Ps a) (ev i i_1) ^ 2 ≤ 40000 * (kk 0.9999 - kk 1)
  exact (integral_mono (integrable_finset_sum _ fun k _=>I k) B.1 C).trans (B.2.trans_eq (by ring))
lemma upper : quantity≤UB := by
  have A (z c i):=tr1 H (f:=fun x=>c*wu ‖x-pt z‖) (a:=c*att z) (by simpa only [mul_assoc] using (atr H z).mul c) i
  --> A : ∀ (z c : ℝ) (i : Fin 19), Ex Ps (fun x => c * wu ‖x i - pt z‖) (c * att z)
  have V:Ex Ps Vs _:=(Ex.sum univ fun i _=>((Ex.sum (Iio i) fun j l=>rp H l).mul 1.0006 (by norm_num)).add ((A 1.183 (-13) i).add (A (-2.564) (-6) i))).add (exc (Psn H) (0.532+78/3.747))
  --> V : Ex Ps Vs (∑ i, (1.0006 * ∑ i < i, rep + (-13 * att 1.183 + -6 * att (-2.564))) + (0.532 + 78 / 3.747))
  obtain ⟨g,d,c,s,z⟩:∃g:Cf→ℝ,ContDiff ℝ (⊤:ℕ∞) g ∧ HasCompactSupport g ∧ (∀(e:Equiv.Perm (Fin 19)) x,g (x∘e)=g x) ∧ g 0=1:=by
    let b:ContDiffBump (0:Space):=⟨1,2,one_pos,one_lt_two⟩
    refine ⟨fun x=>∏i,b (x i),contDiff_prod fun i _=>b.contDiff.comp (by fun_prop),?_,fun e x=>e.prod_comp univ (fun i=>b (x i)) (by simp),prod_eq_one fun i _=>b.one_of_mem_closedBall (by simp [b])⟩
    --> ⊢ HasCompactSupport fun x => ∏ i, ↑b (x i)
    refine HasCompactSupport.intro (isCompact_univ_pi fun _=>b.hasCompactSupport) fun x h=>?_
    --> x : Cf;  h : x ∉ Set.univ.pi fun x => tsupport ↑b  ⊢ ∏ i, ↑b (x i) = 0
    rw [Set.mem_univ_pi,not_forall] at h; obtain ⟨i,h⟩:=h
    --> i : Fin 19;  h : x i ∉ tsupport ↑b
    exact prod_eq_zero (mem_univ i) (image_eq_zero_of_notMem_tsupport h)
  have d1:ContDiff ℝ 1 g:=d.of_le (by simp)
  have gc:=d.continuous
  --> gc : Continuous g
  let F (e:ℝ) (x):=g (e•x)*Ps x
  have D (e):ContDiff ℝ (⊤:ℕ∞) (F e):=(d.comp (by fun_prop)).mul Psd
  have I:=integrable_of_integral_eq_one (Psn H)
  --> I : Integrable (fun x => Ps x ^ 2) volume
  have L {f:Cf→ℝ} (h:Integrable f):Tendsto (fun e:ℝ=>∫x,g (e•x)^2*f x) (𝓝 0) (𝓝 (∫x,f x)):=by
    simpa [z,sq] using (dct h (gc.mul gc) c.mul_left).1.tendsto 0
  have N:Tendsto (fun e=>∫x,F e x^2) (𝓝 0) (𝓝 1):=by simpa only [F,mul_pow,Psn H] using L I
  have P:Tendsto (fun e=>∫x,Vs x*F e x^2) (𝓝 0) (𝓝 (∫x,Vs x*Ps x^2)):=by simpa only [F,mul_pow,mul_left_comm (Vs _)] using L V.1
  have K (v) (J:Integrable fun x=>fderiv ℝ Ps x v^2):Tendsto (fun e=>∫x,fderiv ℝ (F e) x v^2) (𝓝 0) (𝓝 (∫x,fderiv ℝ Ps x v^2)):=by
    have E (e x):fderiv ℝ (F e) x v=e*fderiv ℝ g (e•x) v*Ps x+g (e•x)*fderiv ℝ Ps x v:=by
      have a:=ld ((D e).of_le (by simp)) x v
      --> a : HasDerivAt (fun t => F e (x + t • v)) ((fderiv ℝ (F e) x) v) 0
      have b:=(ld d1 (e•x) (e•v)).fun_mul (ld Psd x v)
      --> b : HasDerivAt (fun i => g (e • x + i • e • v) * Ps (x + i • v)) ((fderiv ℝ g (e • x)) (e • v) * Ps (x + 0 • v) + g (e • x + 0 • e • v) * (fderiv ℝ Ps x) v) 0
      rw [a.unique (b.congr_of_eventuallyEq (.of_forall fun t=>by simp only [F,smul_add,smul_comm e t]))]; /-> ⊢ (fderiv ℝ g (e • x)) (e • v) * Ps (x + 0 • v) + g (e • x + 0 • e • v) * (fderiv ℝ Ps x) v = … -/ simp
    have Q:Integrable fun x=>Ps x*fderiv ℝ Ps x v:=(I.add J).mono' ((Psd (n:=1)).continuous.mul (cd Psd v)).aestronglyMeasurable (ae_of_all _ fun x=>by
      --> x : Cf  ⊢ ‖Ps x * (fderiv ℝ Ps x) v‖ ≤ ((fun x => Ps x ^ 2) + fun x => (fderiv ℝ Ps x) v ^ 2) x
      rw [Real.norm_eq_abs,abs_le,Pi.add_apply]; /-> ⊢ -(Ps x ^ 2 + (fderiv ℝ Ps x) v ^ 2) ≤ Ps x * (fderiv ℝ Ps x) v ∧ Ps x * (fderiv ℝ Ps x) v ≤ Ps x ^ 2 + (fderiv ℝ Ps x) v ^ 2 -/ constructor <;> nlinarith [sq_nonneg (Ps x+fderiv ℝ Ps x v),sq_nonneg (Ps x-fderiv ℝ Ps x v)])
    have a:=dct I ((cd d1 v).mul (cd d1 v)) (c.fderiv_apply ℝ v).mul_left
    --> a : (Continuous fun e => ∫ (x : Cf), ((fun x => (fderiv ℝ g x) v) * fun x => (fderiv ℝ g x) v) (e • x) * Ps x ^ 2) ∧ ∀ (e : ℝ), Integrable (fun x => ((fun x => (fderiv ℝ g x) v) * fun x => (fderiv ℝ g x) v) (e • x) * Ps x ^ 2) volume
    have b:=dct Q ((cd d1 v).mul gc) c.mul_left
    --> b : (Continuous fun e => ∫ (x : Cf), ((fun x => (fderiv ℝ g x) v) * g) (e • x) * (Ps x * (fderiv ℝ Ps x) v)) ∧ ∀ (e : ℝ), Integrable (fun x => ((fun x => (fderiv ℝ g x) v) * g) (e • x) * (Ps x * (fderiv ℝ Ps x) v)) volume
    have o:=dct J (gc.mul gc) c.mul_left
    --> o : (Continuous fun e => ∫ (x : Cf), (g * g) (e • x) * (fderiv ℝ Ps x) v ^ 2) ∧ ∀ (e : ℝ), Integrable (fun x => (g * g) (e • x) * (fderiv ℝ Ps x) v ^ 2) volume
    have:Continuous fun e=>∫x,fderiv ℝ (F e) x v^2:=((((continuous_pow 2).mul a.1).add ((continuous_const_mul 2).mul b.1)).add o.1).congr fun e=>by
      --> e : ℝ
      --> ⊢ ((((fun a => a ^ 2) * fun e => ∫ (x : Cf), ((fun x => (fderiv ℝ g x) v) * fun x => (fderiv ℝ g x) v) (e • x) * Ps x ^ 2) + (fun x => 2 * x) * fun e => ∫ (x : Cf), ((fun x => (fderiv ℝ g x) v) * g) (e • x) * (Ps x * (fderiv ℝ Ps x) v)) + fun e => ∫ (x : Cf), (g * g) (e • x) * (fderiv ℝ Ps x) v ^ 2) e = …
      have p:=(a.2 e).const_mul (e^2)
      --> p : Integrable (fun x => e ^ 2 * (((fun x => (fderiv ℝ g x) v) * fun x => (fderiv ℝ g x) v) (e • x) * Ps x ^ 2)) volume
      have q:=(b.2 e).const_mul (2*e)
      --> q : Integrable (fun x => 2 * e * (((fun x => (fderiv ℝ g x) v) * g) (e • x) * (Ps x * (fderiv ℝ Ps x) v))) volume
      have r:=integral_add' (p.add q) (o.2 e)
      rw [integral_add' p q,integral_const_mul,integral_const_mul] at r
      refine r.symm.trans (integral_congr_ae (ae_of_all _ fun x=>?_))
      --> x : Cf
      --> ⊢ (((fun x => e ^ 2 * (… * Ps x ^ 2)) + fun x => 2 * e * (… * (Ps x * (fderiv ℝ Ps x) v))) + fun x => …) x = (fun x => (fderiv ℝ (F e) x) v ^ 2) x
      simp only [E,Pi.add_apply,Pi.mul_apply]; /-> ⊢ e ^ 2 * ((fderiv ℝ g (e • x)) v * (fderiv ℝ g (e • x)) v * Ps x ^ 2) + 2 * e * ((fderiv ℝ g (e • x)) v * g (e • x) * (Ps x * (fderiv ℝ Ps x) v)) + g (e • x) * g (e • x) * (fderiv ℝ Ps x) v ^ 2 = (e * (fderiv ℝ g (e • x)) v * Ps x + g (e • x) * (fderiv ℝ Ps x) v) ^ 2 -/ ring
    exact this.tendsto' 0 _ (by simp [E,z])
  have T:Tendsto (fun e=>∑i,Ti (F e) i) (𝓝 0) (𝓝 (∑i,Ti Ps i)):=tendsto_finset_sum _ fun i _=>tendsto_finset_sum _ fun k _=>K _ ((kin H i).1 k)
  have R:=ge_of_tendsto (b:=quantity) ((((T.const_mul 0.500216).add P).div N one_ne_zero).mono_left (nhdsWithin_le_nhds (s:={0}ᶜ))) (by
    --> ⊢ ∀ᶠ (c : ℝ) in 𝓝[≠] 0, quantity ≤ ((fun x => 0.500216 * ∑ i, Ti (F x) i + ∫ (x_1 : Cf), Vs x_1 * F x x_1 ^ 2) / fun e => ∫ (x : Cf), F e x ^ 2) c
    filter_upwards [self_mem_nhdsWithin,(N.eventually (eventually_gt_nhds one_pos)).filter_mono nhdsWithin_le_nhds] with e n p
    --> e : ℝ;  n : e ∈ {0}ᶜ;  p : 0 < ∫ (x : Cf), F e x ^ 2  ⊢ quantity ≤ … e
    exact up2 H (D e) (c.comp_smul (show e≠0 from n)).mul_right (fun q x=>congrArg₂ (·*·) (s q (e•x)) (Equiv.prod_comp q fun i=>ph (x i))) p)
  --> R : quantity ≤ (0.500216 * ∑ i, Ti Ps i + ∫ (x : Cf), Vs x * Ps x ^ 2) / 1
  have S:=sum_le_sum (s:=univ) fun i _=>(kin H i).2
  --> S : ∑ i, Ti Ps i ≤ ∑ i, 40000 * (kk 0.9999 - kk 1)
  have W:=V.2
  --> W : ∫ (x : Cf), Vs x * Ps x ^ 2 ≤ ∑ i, (1.0006 * ∑ i < i, rep + (-13 * att 1.183 + -6 * att (-2.564))) + (0.532 + 78 / 3.747)
  simp only [sum_add_distrib,c19] at S W
  --> S : ∑ i, Ti Ps i ≤ 19 * (40000 * (kk 0.9999 - kk 1))
  --> W : ∫ (x : Cf), Vs x * Ps x ^ 2 ≤ ∑ x, 1.0006 * ∑ i < x, rep + (19 * (-13 * att 1.183) + 19 * (-6 * att (-2.564))) + (0.532 + 78 / 3.747)
  rw [←mul_sum,c171] at W
  --> W : ∫ (x : Cf), Vs x * Ps x ^ 2 ≤ 1.0006 * (171 * rep) + … + (0.532 + 78 / 3.747)
  unfold UB; /-> ⊢ quantity ≤ 0.500216 * 19 * (40000 * (kk 0.9999 - kk 1)) + 171 * 1.0006 * rep - 19 * (13 * att 1.183 + 6 * att (-2.564)) + 0.532 + 78 / 3.747 -/ linarith
end
theorem main : Facts → Claim (-771.4793) ∧ ¬Claim (-620.4099) := by
  rintro ⟨a,b,c,d,e,f,g,h,i,j,⟨l,u⟩,_⟩
  --> a : ∀ k < nk, 0 < dv k ∧ 0 < dt k ∧ ∀ X < 2, ∀ j < 55, 0 < dD X k j ∧ 0 < dB X k j
  --> b : ∀ X < 2, ∀ k < 1000, 0 ≤ dC X k ∧ dN X k ≤ dR X ^ 2
  --> c : 0 < dR 0 ∧ 0 < dR 1 ∧ dR 0 + dR 1 < 3.747 ∧ ee ≤ -1 ∧ 0 < nm;  d : ∀ k < 57, 0 < dW k ∧ 0 < dT k
  --> e : ∀ i < 20, 0 < cc i ∧ 0 < da i
  --> f : (∀ i < 500000, wl (gr i) ≤ 1 / gr (i + 1) + 1e-3) ∧ wl 10000 ≤ 1e-3
  --> g : (∀ i < 500000, wu (gr i) ≤ 1 / gr (i + 1) + 1e-3) ∧ wu 10000 ≤ 1e-3
  --> h : ∀ i < 500000, i < 2000 ∨ 1 / gr i ≤ 1.0006 * wu (gr (i + 1)) + 3e-6 / gr (i + 1) ^ 2 + 1e-3
  --> i : ∀ X < 2, ∀ i < 112500, lo X (i / 250) ≤ cell X i;  j : ∀ i < 450, ∀ j < 450, ee ≤ pe i j
  --> right✝ : True;  l : -771.4793 ≤ LB;  u : UB < -620.4099
  have H:FF:=by constructor <;> (try simp only [KC,mem_range]) <;> with_reducible assumption
  have q:=upper H
  --> q : quantity ≤ UB
  refine ⟨l.trans (le_csInf ?_ ?_),not_le.2 (q.trans_lt u)⟩
  --> ⊢ (particles.energy '' {ψ | particles.IsState ψ}).Nonempty
  · by_contra n
    --> n : ¬(particles.energy '' {ψ | particles.IsState ψ}).Nonempty  ⊢ False
    rw [quantity,Particles.groundEnergy,Set.not_nonempty_iff_eq_empty.1 n,Real.sInf_empty] at q
    --> q : 0 ≤ UB
    linarith
  --> ⊢ ∀ b ∈ particles.energy '' {ψ | particles.IsState ψ}, LB ≤ b
  · rintro _ ⟨f,a,rfl⟩; /-> f : (Fin 19 → Space) → ℝ;  a : f ∈ {ψ | particles.IsState ψ}  ⊢ LB ≤ particles.energy f -/ exact lower H (st a)
```
